# Energy of the molecule C₅H₁₃P (SMILES CCCCCP): bounds proved in Lean

## Problem

I want rigorous lower and upper bounds on the ground-state energy of the molecule C₅H₁₃P (SMILES CCCCCP), in hartree. It has 58 electrons, whose total spin is free. The Hamiltonian is the nonrelativistic Coulomb one, with fixed point nuclei, and the energy includes their repulsion. The Lean file below gives their positions in bohr.

## Result

The exact value is between -561.7919 and -537.6766. The bounds differ by 4.3% of the size of the lower one.

## The claim in Lean 4

```lean
import Mathlib

open MeasureTheory

abbrev Space := EuclideanSpace ℝ (Fin 3)

/-- `N` quantum particles: their masses, their potential energy, and a condition on their wave function. -/
structure Particles (N : ℕ) where
  mass : Fin N → ℝ
  potential : (Fin N → Space) → ℝ
  Allowed : ((Fin N → Space) → ℝ) → Prop

def Particles.IsState {N : ℕ} (S : Particles N) (ψ : (Fin N → Space) → ℝ) : Prop :=
  ContDiff ℝ (⊤ : ℕ∞) ψ ∧ HasCompactSupport ψ ∧ S.Allowed ψ ∧ ∫ x, ψ x ^ 2 = 1

noncomputable def kinetic {N : ℕ} (mass : Fin N → ℝ) (ψ : (Fin N → Space) → ℝ)
    (x : Fin N → Space) : ℝ :=
  ∑ i, ∑ k, fderiv ℝ ψ x (Pi.single i (EuclideanSpace.single k 1)) ^ 2 / (2 * mass i)

noncomputable def Particles.energy {N : ℕ} (S : Particles N) (ψ : (Fin N → Space) → ℝ) : ℝ :=
  ∫ x, (kinetic S.mass ψ x + S.potential x * ψ x ^ 2)

noncomputable def Particles.groundEnergy {N : ℕ} (S : Particles N) : ℝ :=
  sInf (S.energy '' {ψ | S.IsState ψ})

/-- The Pauli principle for electrons, of which the first `up` have spin up and the rest spin down. -/
def Pauli {N : ℕ} (up : ℕ) (ψ : (Fin N → Space) → ℝ) : Prop :=
  ∀ i j : Fin N, i ≠ j → (i.val < up ↔ j.val < up) → ∀ x, ψ (x ∘ Equiv.swap i j) = -ψ x

/-- The Coulomb energy of electrons at `x`, among nuclei given as (charge, position). -/
noncomputable def coulomb {N : ℕ} (nuclei : List (ℝ × Space)) (x : Fin N → Space) : ℝ :=
  ∑ i, ((∑ j ∈ Finset.Iio i, 1 / ‖x i - x j‖) - (nuclei.map fun n => n.1 / ‖x i - n.2‖).sum)

/-- The Coulomb repulsion of the nuclei, with each pair counted once. -/
noncomputable def nuclearRepulsion : List (ℝ × Space) → ℝ
  | [] => 0
  | n :: rest => (rest.map fun m => n.1 * m.1 / ‖n.2 - m.2‖).sum + nuclearRepulsion rest

/-- `N` electrons, `up` of them with spin up, among fixed nuclei. -/
noncomputable def molecule (N up : ℕ) (nuclei : List (ℝ × Space)) : Particles N where
  mass _ := 1
  potential x := coulomb nuclei x + nuclearRepulsion nuclei
  Allowed := Pauli up

/-- The same particles, with a further condition on their wave function. -/
def Particles.restrict {N : ℕ} (S : Particles N) (P : ((Fin N → Space) → ℝ) → Prop) : Particles N :=
  { S with Allowed := fun ψ => S.Allowed ψ ∧ P ψ }

/-- The same particles, with `V` added to their potential energy. -/
def Particles.perturb {N : ℕ} (S : Particles N) (V : (Fin N → Space) → ℝ) : Particles N :=
  { S with potential := fun x => S.potential x + V x }

/-- The energy levels, by the min-max principle. They are counted from 0, with multiplicity. -/
noncomputable def Particles.level {N : ℕ} (S : Particles N) (k : ℕ) : ℝ :=
  sInf {E | ∃ ψ : Fin (k + 1) → (Fin N → Space) → ℝ, ∀ c : Fin (k + 1) → ℝ, ∑ a, c a ^ 2 = 1 →
    S.IsState (∑ a, c a • ψ a) ∧ S.energy (∑ a, c a • ψ a) ≤ E}

noncomputable def mean {N : ℕ} (f ψ : (Fin N → Space) → ℝ) : ℝ :=
  ∫ x, f x * ψ x ^ 2

/-- The value of `A` in the ground state, or its least value if there are several: the lower limit of
`A ψ` as the energy of `ψ` tends to the lowest. -/
noncomputable def Particles.groundValue {N : ℕ} (S : Particles N) (A : ((Fin N → Space) → ℝ) → ℝ) : ℝ :=
  sSup {a | ∃ ε > 0, ∀ ψ, S.IsState ψ → S.energy ψ ≤ S.groundEnergy + ε → a ≤ A ψ}

noncomputable def nuclei : List (ℝ × Space) :=
  [(6, !₂[0.3, 1.385, 6.084]), (6, !₂[-0.67, -0.545, 4.181]), (6, !₂[0.519, -0.171, 1.58]),
   (6, !₂[-0.432, -2.089, -0.349]), (6, !₂[0.697, -1.645, -2.965]), (15, !₂[-0.129, 1.539, -4.244]),
   (1, !₂[2.336, 1.213, 6.31]), (1, !₂[-0.119, 3.294, 5.447]), (1, !₂[-0.583, 1.103, 7.918]),
   (1, !₂[-0.247, -2.45, 4.857]), (1, !₂[-2.722, -0.38, 4.022]), (1, !₂[2.572, -0.321, 1.734]),
   (1, !₂[0.08, 1.73, 0.892]), (1, !₂[0.048, -4, 0.276]), (1, !₂[-2.493, -1.971, -0.468]),
   (1, !₂[0.047, -3.097, -4.282]), (1, !₂[2.76, -1.745, -2.867]), (1, !₂[-2.683, 0.993, -4.618]),
   (1, !₂[0.454, 0.937, -6.742])]

noncomputable def quantity : ℝ :=
  (molecule 58 29 nuclei).groundEnergy

def Claim (bound : ℝ) : Prop :=
  bound ≤ quantity
```

## Numerical facts

These assertions were checked in ball arithmetic. The proof assumes them, as the proposition `Facts` about exact real numbers, with their definitions in the namespace `Numerics`. A body of `...` stands for an array in the certificate.

```python
# Left out here: 88 repetitive lines, which define qm_gauss_derivative, qm_gauss_coefficient, qm_boys_down, qm_hermite_coulomb, qm_expansion, qm_product, qm_overlap, qm_slopes, qm_triple, qm_cell, qm_below_gaussian, qm_below_shell and more.

def nZ(a: Nat) -> Real:
    return real(6) if a == 0 else real(6) if a == 1 else real(6) if a == 2 else real(6) if a == 3 else real(6) if a == 4 else real(15) if a == 5 else real(1) if a == 6 else real(1) if a == 7 else real(1) if a == 8 else real(1) if a == 9 else real(1) if a == 10 else real(1) if a == 11 else real(1) if a == 12 else real(1) if a == 13 else real(1) if a == 14 else real(1) if a == 15 else real(1) if a == 16 else real(1) if a == 17 else real(1) if a == 18 else 0
# Left out here: 3 repetitive lines, which define nX.

@table(19, 19)
def nD(a: Nat, b: Nat) -> Real:
    return sum((nX(a, k) - nX(b, k)) * (nX(a, k) - nX(b, k)) for k in range(3))
enuc = sum(nZ(a) * nZ(b) / sqrt(sum((nX(a, k) - nX(b, k)) ** 2 for k in range(3))) for a in range(19) for b in range(a))
def soft(s: Real, t: Real) -> Real:
    return erf(sqrt(t / s)) / sqrt(t) if 0.000000123 < t else 2 * (1 / sqrt(s)) / sqrt(pi) * boys(0, (1 / sqrt(s)) ** 2 * t)

@table(40)
def gam(n: Nat) -> Real:
    return sqrt(pi) / 2 if n == 0 else 1 / 2 if n == 1 else (real(n) - 1) / 2 * gam(n - 2)
def mom(n: Nat, a: Real) -> Real:
    return gam(n) / sqrt(a) ** (n + 1)
def rN() -> Nat: ...
def rlen(i: Nat) -> Nat: ...
def rc(i: Nat, t: Nat) -> Real: ...
def rn(i: Nat, t: Nat) -> Nat: ...
def ra0(i: Nat, t: Nat) -> Real: ...
@table(rN(), 60)
def ra(i: Nat, t: Nat) -> Real:
    return max(ra0(i, t), 1 / 1024)
def mo1(i: Nat, n: Nat, a: Real) -> Real:
    return sum(rc(i, t) * mom(n + rn(i, t), a + ra(i, t)) for t in range(rlen(i)))
def mo2(i: Nat, j: Nat, n: Nat, a: Real) -> Real:
    return sum(rc(i, t) * mo1(j, n + rn(i, t), a + ra(i, t)) for t in range(rlen(i)))
def mo3(b: Nat, i: Nat, j: Nat, n: Nat, a: Real) -> Real:
    return mo2(i, j, n, a) if b == 0 else sum(rc(b - 1, t) * mo2(i, j, n + rn(b - 1, t), a + ra(b - 1, t)) for t in range(rlen(b - 1)))
def mo4(c: Nat, b: Nat, i: Nat, j: Nat, n: Nat, a: Real) -> Real:
    return mo3(b, i, j, n, a) if c == 0 else sum(rc(c - 1, t) * mo3(b, i, j, n + rn(c - 1, t), a + ra(c - 1, t)) for t in range(rlen(c - 1)))
def pdv(k: Nat, n: Nat, a: Real, r: Real) -> Real:
    return r ** n if k == 0 else n * pdv(k - 1, n - 1, a, r) + 2 * a * pdv(k - 1, n + 1, a, r)
def rdv(i: Nat, k: Nat, r: Real) -> Real:
    return sum(rc(i, t) * (pdv(k, rn(i, t), -ra(i, t), r) * exp(-ra(i, t) * r ** 2)) for t in range(rlen(i)))
def rbd(i: Nat, j: Nat, k: Nat, r: Real, R: Real) -> Real:
    return sum(abs(rc(i, t)) * (pdv(k, rn(i, t), ra(i, t), R) * exp(-ra(i, t) * r ** 2)) for t in range(rlen(i))) if j == 0 else abs(rdv(i, k, r)) + (R - r) * rbd(i, j - 1, k + 1, r, R)
def rtl(i: Nat) -> Real:
    return sum(abs(rc(i, t)) * exp(10 * real(rn(i, t)) - 100 * ra(i, t)) for t in range(rlen(i)))

def hl(l: Nat, m: Nat) -> Nat:
    return ((1) if l == 0 else (1 if m == 0 else 1 if m == 1 else 1) if l == 1 else (1 if m == 0 else 1 if m == 1 else 3 if m == 2 else 1 if m == 3 else 2) if l == 2 else (2 if m == 0 else 1 if m == 1 else 3 if m == 2 else 3 if m == 3 else 3 if m == 4 else 2 if m == 5 else 2) if l == 3 else (2 if m == 0 else 2 if m == 1 else 3 if m == 2 else 3 if m == 3 else 6 if m == 4 else 3 if m == 5 else 4 if m == 6 else 2 if m == 7 else 3))
def hn2(l: Nat, m: Nat) -> Real:
    return ((real(1/4)) if l == 0 else (real(3/4) if m == 0 else real(3/4) if m == 1 else real(3/4)) if l == 1 else (real(5/48) if m == 0 else real(5/12) if m == 1 else real(5/4) if m == 2 else real(5/12) if m == 3 else real(5/48)) if l == 2 else (real(7/1440) if m == 0 else real(7/240) if m == 1 else real(7/24) if m == 2 else real(7/4) if m == 3 else real(7/24) if m == 4 else real(7/240) if m == 5 else real(7/1440)) if l == 3 else (real(1/8960) if m == 0 else real(1/1120) if m == 1 else real(1/80) if m == 2 else real(9/40) if m == 3 else real(9/4) if m == 4 else real(9/40) if m == 5 else real(1/80) if m == 6 else real(1/1120) if m == 7 else real(1/8960)))
@table(5, 9, 6)
def hc(l: Nat, m: Nat, t: Nat) -> Real:
    return sqrt(hn2(l, m) / pi) * (((real(1))) if l == 0 else ((real(1)) if m == 0 else (real(1)) if m == 1 else (real(1))) if l == 1 else ((real(6)) if m == 0 else (real(3)) if m == 1 else (real(-1/2) if t == 0 else real(-1/2) if t == 1 else real(1)) if m == 2 else (real(3)) if m == 3 else (real(3) if t == 0 else real(-3))) if l == 2 else ((real(45) if t == 0 else real(-15)) if m == 0 else (real(30)) if m == 1 else (real(-3/2) if t == 0 else real(-3/2) if t == 1 else real(6)) if m == 2 else (real(-3/2) if t == 0 else real(-3/2) if t == 1 else real(1)) if m == 3 else (real(-3/2) if t == 0 else real(-3/2) if t == 1 else real(6)) if m == 4 else (real(15) if t == 0 else real(-15)) if m == 5 else (real(15) if t == 0 else real(-45))) if l == 3 else ((real(420) if t == 0 else real(-420)) if m == 0 else (real(315) if t == 0 else real(-105)) if m == 1 else (real(-15) if t == 0 else real(-15) if t == 1 else real(90)) if m == 2 else (real(-15/2) if t == 0 else real(-15/2) if t == 1 else real(10)) if m == 3 else (real(3/8) if t == 0 else real(3/4) if t == 1 else real(-3) if t == 2 else real(3/8) if t == 3 else real(-3) if t == 4 else real(1)) if m == 4 else (real(-15/2) if t == 0 else real(-15/2) if t == 1 else real(10)) if m == 5 else (real(-15/2) if t == 0 else real(45) if t == 1 else real(15/2) if t == 2 else real(-45)) if m == 6 else (real(105) if t == 0 else real(-315)) if m == 7 else (real(105) if t == 0 else real(-630) if t == 1 else real(105))))
@table(5, 9, 6, 3)
def hx(l: Nat, m: Nat, t: Nat, k: Nat) -> Nat:
    return (((0)) if l == 0 else ((5) if m == 0 else (25) if m == 1 else (1)) if l == 1 else ((6) if m == 0 else (30) if m == 1 else (2 if t == 0 else 10 if t == 1 else 50) if m == 2 else (26) if m == 3 else (2 if t == 0 else 10)) if l == 2 else ((7 if t == 0 else 15) if m == 0 else (31) if m == 1 else (7 if t == 0 else 15 if t == 1 else 55) if m == 2 else (27 if t == 0 else 35 if t == 1 else 75) if m == 3 else (3 if t == 0 else 11 if t == 1 else 51) if m == 4 else (27 if t == 0 else 35) if m == 5 else (3 if t == 0 else 11)) if l == 3 else ((8 if t == 0 else 16) if m == 0 else (32 if t == 0 else 40) if m == 1 else (8 if t == 0 else 16 if t == 1 else 56) if m == 2 else (32 if t == 0 else 40 if t == 1 else 80) if m == 3 else (4 if t == 0 else 12 if t == 1 else 52 if t == 2 else 20 if t == 3 else 60 if t == 4 else 100) if m == 4 else (28 if t == 0 else 36 if t == 1 else 76) if m == 5 else (4 if t == 0 else 52 if t == 1 else 20 if t == 2 else 60) if m == 6 else (28 if t == 0 else 36) if m == 7 else (4 if t == 0 else 12 if t == 1 else 20))) // 5 ** k % 5

def fct(n: Nat) -> Nat:
    return prod(i + 1 for i in range(n))
def w3(a: Nat, b: Nat, c: Nat) -> Real:
    return real(fct(a + b - c) * fct(a + c - b) * fct(b + c - a)) / real(fct(a + b + c + 1)) * (real(fct((a + b + c) // 2)) / real(fct((a + b - c) // 2) * fct((a + c - b) // 2) * fct((b + c - a) // 2))) ** 2 if (a + b + c) % 2 == 0 and c <= a + b and b <= a + c and a <= b + c else 0
@table(8)
def kap(l: Nat) -> Real:
    return (2 * real(l) + 1) / (4 * pi)
@table(5, 5, 5)
def cu(a: Nat, b: Nat, c: Nat) -> Real:
    return kap(a) * (2 * real(b) + 1) * w3(a, b, c)

def kapp() -> Real: ...
def nt(s: Nat) -> Nat: ...
def ub0(s: Nat, t: Nat) -> Real: ...
@table(3, 60)
def ub(s: Nat, t: Nat) -> Real:
    return 0 if t == 0 else max(ub0(s, t), 1 / 1024)
def uc(s: Nat, t: Nat) -> Real: ...
def oc(s: Nat, t: Nat) -> Real: ...
def o1(s: Nat) -> Real: ...
def nB(s: Nat, l: Nat) -> Nat: ...
def ex0(s: Nat, l: Nat, b: Nat) -> Real: ...
@table(3, 6, 36)
def ex(s: Nat, l: Nat, b: Nat) -> Real:
    return max(ex0(s, l, b), 1 / 1024)
def wl(s: Nat, l: Nat) -> Real: ...
def bN() -> Nat: ...
def bm(i: Nat) -> Real: ...
def sL(s: Nat, l: Nat, i: Nat) -> Real: ...
def sR(s: Nat, l: Nat, i: Nat) -> Real: ...
def nk(s: Nat, l: Nat, y: Nat) -> Nat: ...
def node(s: Nat, l: Nat, k: Nat) -> Nat: ...
def pc(s: Nat, l: Nat, y: Nat, k: Nat, b: Nat) -> Real: ...
def pf(s: Nat, l: Nat, y: Nat, k: Nat, b: Nat) -> Real: ...
def pw(s: Nat, l: Nat, y: Nat, k: Nat) -> Real: ...
def sS(s: Nat) -> Real: ...
kA = kapp() / 20
@table(3, 3, 60)
def opk(s: Nat, y: Nat, t: Nat) -> Real:
    return oc(s, t) if y == 0 else 0 if y == 1 else (1 if t == 0 else 0)
@table(3, 6, 3, 60)
def opv(s: Nat, l: Nat, y: Nat, t: Nat) -> Real:
    return kA * (1 if t == 0 else 0) - wl(s, l) * uc(s, t) if y == 0 else uc(s, t) if y == 1 else kapp() * (1 if t == 0 else 0)
@table(3, 6, 3, 36, 60)
def opa(s: Nat, l: Nat, y: Nat, b: Nat, t: Nat) -> Real:
    return opk(s, y, t) * (ex(s, l, b) * (2 * real(l) + 3) + ub(s, t) * l) + opv(s, l, y, t)
@table(3, 6, 3, 36, 60)
def opb(s: Nat, l: Nat, y: Nat, b: Nat, t: Nat) -> Real:
    return -2 * opk(s, y, t) * ex(s, l, b) * (ex(s, l, b) + ub(s, t))
def op1(s: Nat, l: Nat, y: Nat, b: Nat, n: Nat, a: Real) -> Real:
    return sum(opa(s, l, y, b, t) * mom(l + 2 + n, ex(s, l, b) + ub(s, t) + a) + opb(s, l, y, b, t) * mom(l + 4 + n, ex(s, l, b) + ub(s, t) + a) for t in range(nt(s) + 1))
@table(3, 6, 3, 3, 36, 36)
def op2(s: Nat, l: Nat, y: Nat, z: Nat, b: Nat, c: Nat) -> Real:
    return sum(opa(s, l, y, b, t) * op1(s, l, z, c, l + 2, ex(s, l, b) + ub(s, t)) + opb(s, l, y, b, t) * op1(s, l, z, c, l + 4, ex(s, l, b) + ub(s, t)) for t in range(nt(s) + 1)) if b < nB(s, l) and c < nB(s, l) and (z == y or z == 2) else 0
def res(s: Nat, l: Nat, y: Nat, k: Nat) -> Real:
    return sum(pc(s, l, y, k, b) * sum(pc(s, l, y, k, c) * op2(s, l, y, y, b, c) for c in range(nB(s, l))) for b in range(nB(s, l))) - 2 * sum(pc(s, l, y, k, b) * sum(pf(s, l, y, k, c) * op2(s, l, y, 2, b, c) for c in range(nB(s, l))) for b in range(nB(s, l))) + sum(pf(s, l, y, k, b) * sum(pf(s, l, y, k, c) * op2(s, l, 2, 2, b, c) for c in range(nB(s, l))) for b in range(nB(s, l)))
def pG(s: Nat, l: Nat, y: Nat, k: Nat, j: Nat) -> Real:
    return sum(pc(s, l, y, k, b) * sum(pc(s, l, y, j, c) * op1(s, l, y, b, l, ex(s, l, c)) for c in range(nB(s, l))) for b in range(nB(s, l)))
def uP(s: Nat, e: Real, r: Real, R: Real, k: Nat) -> Real:
    return sum(qm_below_gaussian(e * uc(s, t), ub(s, t), 3, r, R, k) for t in range(nt(s) + 1))
def ulo(s: Nat, e: Real, r: Real, R: Real) -> Real:
    return uP(s, e, r, R, 0) + sum(min(0, uP(s, e, r, R, k + 1)) for k in range(3))
@table(3, bN() + 1)
def uhi(s: Nat, i: Nat) -> Real:
    return -ulo(s, -1, bm(i), bm(i + 1))
@table(3, bN())
def olo(s: Nat, i: Nat) -> Real:
    return sum(oc(s, t) * exp(-ub(s, t) * bm(i + 1) ** 2) for t in range(nt(s) + 1))
def vlo(s: Nat, l: Nat, i: Nat) -> Real:
    return kA - wl(s, l) * uhi(s, i)
def slp(s: Nat, l: Nat, i: Nat) -> Real:
    return (sR(s, l, i) - sL(s, l, i)) / (bm(i + 1) - bm(i))
def upos(s: Nat) -> Real:
    return uc(s, 0) + sum(min(0, uc(s, t + 1)) * exp(-ub(s, t + 1) * bm(bN()) ** 2) for t in range(nt(s)))
assert bm(0) == 0 and bm(bN() + 1) == 0 and 0 < bN() and 0 < kapp() and all(0 <= bm(i) and bm(i) < bm(i + 1) for i in range(bN()))
assert all(0 < sS(s) and 0 <= o1(s) and 0 <= upos(s) and all(0 <= oc(s, t) for t in range(nt(s) + 1)) and all(0 < olo(s, i) and 0 <= ulo(s, 1, bm(i), bm(i + 1)) for i in range(bN())) for s in range(3))
assert all(1 + 1 / sS(s) <= wl(s, l) and 0 <= vlo(s, l, bN()) and 0 <= sL(s, l, bN()) for s in range(3) for l in range(6))
assert all(max(sL(s, l, i), sR(s, l, i)) + max(bm(i) * slp(s, l, i), bm(i + 1) * slp(s, l, i)) + 2 * max(abs(sL(s, l, i)), abs(sR(s, l, i))) ** 2 / olo(s, i) <= olo(s, i) * (l * (real(l) + 1)) / 2 + min(bm(i) ** 2 * vlo(s, l, i), bm(i + 1) ** 2 * vlo(s, l, i)) and (sL(s, l, i + 1) <= sR(s, l, i) or prod(0 if node(s, l, k) == i + 1 else 1 for k in range(nk(s, l, 0))) == 0) for s in range(3) for l in range(6) for i in range(bN()))
assert all(0 < pw(s, l, y, k) for s in range(3) for l in range(6) for y in range(2) for k in range(nk(s, l, y)))
assert all(psd(nk(s, l, 0), lambda i, j: -pG(s, l, 0, i, j) - (pw(s, l, 0, i) if i == j else 0)) and psd(nk(s, l, 1), lambda i, j: ((sS(s) - pw(s, l, 1, i)) if i == j else 0) - sS(s) * pG(s, l, 1, i, j)) and sum(res(s, l, y, k) / pw(s, l, y, k) for y in range(2) for k in range(nk(s, l, y))) <= o1(s) * (l * (real(l) + 1) + 1 / 4) / 3 for s in range(3) for l in range(6))
assert all(nk(s, 5, 0) == 0 for s in range(3))

def spc(a: Nat) -> Nat:
    return 0 if a < 5 else 1 if a == 5 else 2
def nM(s: Nat) -> Nat: ...
def mL(s: Nat, n: Nat) -> Nat: ...
def mG(s: Nat, n: Nat) -> Nat: ...
def mc0(s: Nat, n: Nat) -> Real: ...
def mc(s: Nat, n: Nat) -> Real:
    return mc0(s, n) if mL(s, n) == 0 else 0
def my(s: Nat, n: Nat) -> Real: ...
def mp(s: Nat, n: Nat, i: Nat) -> Real: ...
def nO(s: Nat) -> Nat: ...
def oL(s: Nat, i: Nat) -> Nat: ...
def oR(s: Nat, i: Nat) -> Nat: ...
def mF(s: Nat, n: Nat, i: Nat, j: Nat) -> Nat: ...
def nb(s: Nat, l: Nat) -> Nat: ...
def nx(s: Nat, l: Nat) -> Nat: ...
def nf(s: Nat, l: Nat) -> Nat:
    return nb(s, l) + nx(s, l)
def fa(s: Nat, l: Nat, k: Nat) -> Nat: ...
def fb(s: Nat, l: Nat, k: Nat) -> Nat: ...
def nq(s: Nat, l: Nat) -> Nat: ...
def mw(s: Nat, l: Nat, q: Nat) -> Real: ...
def mv(s: Nat, l: Nat, q: Nat, b: Nat) -> Real: ...
def mz(s: Nat, l: Nat, q: Nat, k: Nat) -> Real: ...
def i1(s: Nat, n: Nat, i: Nat, k: Nat, j: Nat, t: Nat) -> Nat: ...
def i2(s: Nat, n: Nat, i: Nat, k: Nat, j: Nat, t: Nat) -> Nat: ...
def tch(s: Nat, i: Nat, j: Nat, t: Nat) -> Nat:
    return oL(s, i) if t == 0 or t == 3 else j
def ta(s: Nat, n: Nat, i: Nat, j: Nat, t: Nat) -> Nat:
    return mF(s, n, i, j) if t == 0 or t == 2 else oR(s, i)
def tb(s: Nat, n: Nat, t: Nat) -> Nat:
    return mG(s, n) + 1 if t < 2 else 0
def tc(s: Nat, n: Nat, k: Nat, j: Nat, t: Nat) -> Nat:
    return oR(s, k) if t == 0 or t == 3 else mF(s, n, k, j)
@table(3, 20, 5, 5, 5, 4)
def tw(s: Nat, n: Nat, i: Nat, k: Nat, j: Nat, t: Nat) -> Real:
    u = cu(mL(s, n), j, oL(s, i))
    v = cu(mL(s, n), oL(s, i), j)
    y = my(s, n)
    o = mo2(oR(s, i), oR(s, k), 2, 0)
    return ((2 * u if t == 0 else -2 * v if t == 1 else -(y ** 2 / (y - 1) * mp(s, n, i) * o * v) if t == 2 else 0) if i == k else 0) + ((y * o * v if t == 2 else -(y * u * mo2(mF(s, n, i, j), mF(s, n, k, j), 2, 0)) if t == 3 else 0) if oL(s, i) == oL(s, k) else 0)
def tC(s: Nat, l: Nat, a: Nat, b: Nat) -> Real:
    return sum(tw(s, n, i, k, j, t) if i2(s, n, i, k, j, t) == b and i1(s, n, i, k, j, t) == a and tch(s, i, j, t) == l else 0 for n in range(nM(s)) for i in range(nO(s)) for k in range(nO(s)) for j in range(5) for t in range(4))
def fex(s: Nat, e: Nat) -> Real: ...
def rix(i: Nat, t: Nat) -> Nat: ...
def rmo(i: Nat) -> Nat: ...
@table(2, 14, 14, 15, 24, 24)
def fH(s: Nat, g: Nat, h: Nat, n: Nat, e: Nat, f: Nat) -> Real:
    return mo2(mG(s, g), mG(s, h), n, fex(s, e) + fex(s, f)) if h <= g and n % 2 == (mL(s, g) + mL(s, h)) % 2 else 0
def fH1(s: Nat, i: Nat, j: Nat, n: Nat, e: Nat, f: Nat, x: Real, y: Real) -> Real:
    return fH(s, rmo(i), rmo(j), n, e, f) if mG(s, rmo(i)) == i and mG(s, rmo(j)) == j and fex(s, e) == x and fex(s, f) == y and rmo(j) <= rmo(i) and n % 2 == (mL(s, rmo(i)) + mL(s, rmo(j))) % 2 else mo2(i, j, n, x + y)
def mo5(s: Nat, c: Nat, b: Nat, i: Nat, j: Nat) -> Real:
    return mo4(c, b, i, j, 2, 0) if c == 0 or b == 0 else sum(rc(j, t) * sum(rc(i, u) * fH1(s, b - 1, c - 1, 2 + rn(j, t) + rn(i, u), rix(j, t), rix(i, u), ra(j, t), ra(i, u)) for u in range(rlen(i))) for t in range(rlen(j)))
@table(3, 5, 160, 160)
def fG0(s: Nat, l: Nat, a: Nat, b: Nat) -> Real:
    return mo5(s, fb(s, l, b), fb(s, l, a), fa(s, l, a), fa(s, l, b)) if b <= a and a < nf(s, l) else 0
def fG(s: Nat, l: Nat, a: Nat, b: Nat) -> Real:
    return fG0(s, l, a, b) if b <= a else fG0(s, l, b, a)
def mv1(s: Nat, l: Nat, q: Nat, b: Nat) -> Real:
    return mv(s, l, q, b) if b < nb(s, l) else 0
@table(3, 5)
def mloss(s: Nat, l: Nat) -> Real:
    return sum(2 * (2 * real(l) + 1) * sum(mz(s, l, q, a) * sum(mz(s, l, q, b) * fG(s, l, a, b) for b in range(nf(s, l))) for a in range(nf(s, l))) for q in range(nf(s, l)))
assert all(oL(s, i) < 5 for s in range(3) for i in range(nO(s)))
assert all(mL(s, n) < 4 and 1 < my(s, n) and all(0 < mp(s, n, i) for i in range(nO(s))) and sum(2 / mp(s, n, i) for i in range(nO(s)) for m in range(2 * oL(s, i) + 1)) <= 1 for s in range(3) for n in range(nM(s)))
assert all(tw(s, n, i, k, j, t) == 0 or (i1(s, n, i, k, j, t) < nf(s, tch(s, i, j, t)) and i2(s, n, i, k, j, t) < nf(s, tch(s, i, j, t)) and fa(s, tch(s, i, j, t), i1(s, n, i, k, j, t)) == ta(s, n, i, j, t) and fb(s, tch(s, i, j, t), i1(s, n, i, k, j, t)) == tb(s, n, t) and fa(s, tch(s, i, j, t), i2(s, n, i, k, j, t)) == tc(s, n, k, j, t) and fb(s, tch(s, i, j, t), i2(s, n, i, k, j, t)) == 0) for s in range(3) for n in range(nM(s)) for i in range(nO(s)) for k in range(nO(s)) for j in range(5) for t in range(4))
assert all(psd(nf(s, l), lambda a, b: tC(s, l, a, b) - sum(2 * mw(s, l, q) * (mv1(s, l, q, a) * mv1(s, l, q, b)) for q in range(nq(s, l))) + sum(2 * (mz(s, l, q, a) * mz(s, l, q, b)) for q in range(nf(s, l)))) for s in range(3) for l in range(5))

def sN() -> Nat: ...
def sa(i: Nat) -> Nat: ...
def se0(i: Nat) -> Real: ...
def sl(i: Nat) -> Nat: ...
ns = sN()
@table(ns)
def se(i: Nat) -> Real:
    return max(se0(i), 1 / 1024)
def gN() -> Nat: ...
ng = gN()
def gs(p: Nat) -> Nat: ...
def gl(p: Nat) -> Nat: ...
def gm(p: Nat) -> Nat: ...
def ov0(i: Nat, j: Nat, k: Nat, a: Nat, b: Nat) -> Real:
    return qm_overlap(se(i), nX(sa(i), k), a, se(j), nX(sa(j), k), b)
@table(ns, ns, 3, 7, 7)
def ov1(i: Nat, j: Nat, k: Nat, a: Nat, b: Nat) -> Real:
    return ov0(i, j, k, a, b) if a <= sl(i) + 2 and b <= sl(j) + 2 and (j <= i or b <= sl(j)) else 0
def ov(i: Nat, j: Nat, k: Nat, a: Nat, b: Nat) -> Real:
    return ov1(i, j, k, a, b) if a <= sl(i) + 2 and b <= sl(j) + 2 and (j <= i or b <= sl(j)) else ov0(i, j, k, a, b)
def pe0(i: Nat, j: Nat, k: Nat, a: Nat, b: Nat, t: Nat) -> Real:
    return qm_product(se(i), nX(sa(i), k), a, se(j), nX(sa(j), k), b, t)
def uN() -> Nat: ...
def uof(i: Nat) -> Nat: ...
def usi(u: Nat) -> Nat: ...
def upw(u: Nat) -> Nat: ...
@table(uN(), uN(), 3, 9)
def pe1(u: Nat, v: Nat, k: Nat, t: Nat) -> Real:
    return pe0(usi(u), usi(v), k, upw(u), upw(v), t) if t <= upw(u) + upw(v) else 0
def pe(i: Nat, j: Nat, k: Nat, a: Nat, b: Nat, t: Nat) -> Real:
    return pe1(uof(i) + a, uof(j) + b, k, t) if usi(uof(i) + a) == i and upw(uof(i) + a) == a and usi(uof(j) + b) == j and upw(uof(j) + b) == b and t <= a + b else pe0(i, j, k, a, b, t)
@table(ns, ns, 19, 3)
def pq(i: Nat, j: Nat, c: Nat, k: Nat) -> Real:
    return (se(i) * nX(sa(i), k) + se(j) * nX(sa(j), k)) / (se(i) + se(j)) - nX(c, k)
def ff2(p: Real, b: Real, d: Real, n: Nat) -> Real:
    m = p * b / (p + b)
    return sqrt(pi / (p + b)) ** 3 * ((-2 * m) ** n * exp(-m * d))
def ff0(i: Nat, j: Nat, c: Nat, n: Nat) -> Real:
    d = pq(i, j, c, 0) * pq(i, j, c, 0) + pq(i, j, c, 1) * pq(i, j, c, 1) + pq(i, j, c, 2) * pq(i, j, c, 2)
    p = se(i) + se(j)
    return sum(uc(spc(c), t) * ff2(p, ub(spc(c), t), d, n) for t in range(nt(spc(c)) + 1))
@table(ns, ns, 19, 9)
def ff1(i: Nat, j: Nat, c: Nat, n: Nat) -> Real:
    return ff0(i, j, c, n) if n <= sl(i) + sl(j) and (j <= i or c == sa(i)) else 0
def ff(i: Nat, j: Nat, c: Nat, n: Nat) -> Real:
    return ff1(i, j, c, n) if n <= sl(i) + sl(j) and (j <= i or c == sa(i)) else ff0(i, j, c, n)
def rx(i: Nat, j: Nat, c: Nat, t: Nat, n: Nat) -> Real:
    return ff(i, j, c, n) if t == 0 else pq(i, j, c, 0) * rx(i, j, c, t - 1, n + 1) + (0 if t == 1 else (t - 1) * rx(i, j, c, t - 2, n + 1))
def ry(i: Nat, j: Nat, c: Nat, a: Nat, t: Nat, n: Nat) -> Real:
    return rx(i, j, c, a, n) if t == 0 else pq(i, j, c, 1) * ry(i, j, c, a, t - 1, n + 1) + (0 if t == 1 else (t - 1) * ry(i, j, c, a, t - 2, n + 1))
def rz(i: Nat, j: Nat, c: Nat, a: Nat, b: Nat, t: Nat, n: Nat) -> Real:
    return ry(i, j, c, a, b, n) if t == 0 else pq(i, j, c, 2) * rz(i, j, c, a, b, t - 1, n + 1) + (0 if t == 1 else (t - 1) * rz(i, j, c, a, b, t - 2, n + 1))
def rr0(y: Nat, i: Nat, j: Nat, t: Nat, u: Nat, v: Nat) -> Real:
    return rz(i, j, sa(i), t, u, v, 0) if y == 0 else sum((1 + sS(spc(c))) * rz(i, j, c, t, u, v, 0) for c in range(19))
def hix(t: Nat, u: Nat, v: Nat) -> Nat: ...
def hpw(h: Nat, k: Nat) -> Nat: ...
@table(2, ns, ns, 165)
def rr1(y: Nat, i: Nat, j: Nat, h: Nat) -> Real:
    return rr0(y, i, j, hpw(h, 0), hpw(h, 1), hpw(h, 2)) if hpw(h, 0) + hpw(h, 1) + hpw(h, 2) <= sl(i) + sl(j) and (y == 0 or j <= i) else 0
def rr(y: Nat, i: Nat, j: Nat, t: Nat, u: Nat, v: Nat) -> Real:
    return rr1(y, i, j, hix(t, u, v)) if hpw(hix(t, u, v), 0) == t and hpw(hix(t, u, v), 1) == u and hpw(hix(t, u, v), 2) == v and t + u + v <= sl(i) + sl(j) and (y == 0 or j <= i) else rr0(y, i, j, t, u, v)
@table(ng, 6, 3)
def gx(p: Nat, t: Nat, k: Nat) -> Nat:
    return hx(gl(p), gm(p), t, k)
def vm(y: Nat, p: Nat, q: Nat) -> Real:
    i = gs(p)
    j = gs(q)
    return sum(hc(gl(p), gm(p), a) * sum(hc(gl(q), gm(q), b) * sum(pe(i, j, 0, gx(p, a, 0), gx(q, b, 0), t) * sum(pe(i, j, 1, gx(p, a, 1), gx(q, b, 1), u) * sum(pe(i, j, 2, gx(p, a, 2), gx(q, b, 2), v) * rr(y, i, j, t, u, v) for v in range(gx(p, a, 2) + gx(q, b, 2) + 1)) for u in range(gx(p, a, 1) + gx(q, b, 1) + 1)) for t in range(gx(p, a, 0) + gx(q, b, 0) + 1)) for b in range(hl(gl(q), gm(q)))) for a in range(hl(gl(p), gm(p))))
@table(ng)
def ea(p: Nat) -> Real:
    return kapp() + se(gs(p)) * (2 * real(gl(p)) + 3)
@table(ng)
def eb(p: Nat) -> Real:
    return 2 * se(gs(p)) ** 2
def oo(i: Nat, a: Nat, b: Nat, c: Nat, j: Nat, d: Nat, e: Nat, f: Nat) -> Real:
    return ov(i, j, 0, a, d) * ov(i, j, 1, b, e) * ov(i, j, 2, c, f)
def eo(p: Nat, j: Nat, d: Nat, e: Nat, f: Nat) -> Real:
    return sum(hc(gl(p), gm(p), t) * (ea(p) * oo(gs(p), gx(p, t, 0), gx(p, t, 1), gx(p, t, 2), j, d, e, f) - eb(p) * (oo(gs(p), gx(p, t, 0) + 2, gx(p, t, 1), gx(p, t, 2), j, d, e, f) + oo(gs(p), gx(p, t, 0), gx(p, t, 1) + 2, gx(p, t, 2), j, d, e, f) + oo(gs(p), gx(p, t, 0), gx(p, t, 1), gx(p, t, 2) + 2, j, d, e, f))) for t in range(hl(gl(p), gm(p))))
@table(ng, ng)
def emat(p: Nat, q: Nat) -> Real:
    return sum(hc(gl(q), gm(q), t) * eo(p, gs(q), gx(q, t, 0), gx(q, t, 1), gx(q, t, 2)) for t in range(hl(gl(q), gm(q))))
@table(ng, ng)
def um(p: Nat, q: Nat) -> Real:
    return vm(0, p, q)
def lm(q: Nat, p: Nat) -> Real:
    return sum(hc(gl(p), gm(p), t) * (ea(p) * eo(q, gs(p), gx(p, t, 0), gx(p, t, 1), gx(p, t, 2)) - eb(p) * (eo(q, gs(p), gx(p, t, 0) + 2, gx(p, t, 1), gx(p, t, 2)) + eo(q, gs(p), gx(p, t, 0), gx(p, t, 1) + 2, gx(p, t, 2)) + eo(q, gs(p), gx(p, t, 0), gx(p, t, 1), gx(p, t, 2) + 2))) for t in range(hl(gl(p), gm(p))))
assert all(gl(p) < 5 and gm(p) < 2 * gl(p) + 1 for p in range(ng))

def ix(a: Nat, l: Nat, m: Nat, b: Nat) -> Nat: ...
def eps() -> Real: ...
def nz() -> Nat: ...
def zc(p: Nat, i: Nat) -> Real: ...
def box(k: Nat, i: Nat) -> Real: ...
@table(3, 120, 19, 60)
def bxe(k: Nat, i: Nat, a: Nat, t: Nat) -> Real:
    return exp(-ub(spc(a), t) * max(0 if i == 0 else max(0, box(k, i) - nX(a, k)), 0 if i == 119 else max(0, nX(a, k) - box(k, i + 1))) ** 2)
@table(ng, 19, 5, 9, 14)
def vb(q: Nat, a: Nat, l: Nat, m: Nat, k: Nat) -> Real:
    return sum(pc(spc(a), l, 1, k, b) * um(ix(a, l, m, b), q) for b in range(nB(spc(a), l))) if m < 2 * l + 1 and k < nk(spc(a), l, 1) else 0
@table(ng, 19, 5, 9, 14)
def vn(q: Nat, a: Nat, l: Nat, m: Nat, k: Nat) -> Real:
    return sum(mv(spc(a), l, k, b) * emat(ix(a, l, m, b), q) for b in range(nb(spc(a), l))) if m < 2 * l + 1 and k < nq(spc(a), l) else 0
@table(ng, nz())
def vz(q: Nat, i: Nat) -> Real:
    return sum(zc(p, i) * emat(p, q) for p in range(ng))
def qq(p: Nat, q: Nat) -> Real:
    return (1 - eps()) * emat(p, q) - vm(1, p, q) + sum(sS(spc(a)) * sum(vb(p, a, l, m, k) * vb(q, a, l, m, k) for l in range(5) for m in range(2 * l + 1) for k in range(nk(spc(a), l, 1))) for a in range(19)) + sum(mw(spc(a), l, k) * sum(vn(p, a, l, m, k) * vn(q, a, l, m, k) for m in range(2 * l + 1)) for a in range(19) for l in range(5) for k in range(nq(spc(a), l))) + sum(vz(p, i) * vz(q, i) for i in range(nz()))
def cN() -> Nat: ...
def cP(j: Nat, a: Nat, l: Nat, m: Nat, k: Nat) -> Real: ...
@table(ng, cN())
def vc(q: Nat, j: Nat) -> Real:
    return sum(sS(spc(a)) * sum(cP(j, a, l, m, k) * vb(q, a, l, m, k) for l in range(5) for m in range(2 * l + 1) for k in range(nk(spc(a), l, 1))) for a in range(19))
@table(cN(), cN())
def cG(i: Nat, j: Nat) -> Real:
    return sum(sS(spc(a)) * sum(cP(i, a, l, m, k) * cP(j, a, l, m, k) for l in range(5) for m in range(2 * l + 1) for k in range(nk(spc(a), l, 1))) for a in range(19))
def jN() -> Nat: ...
def jx(j: Nat, t: Nat) -> Nat: ...
def jw(j: Nat) -> Real: ...
def jv(q: Nat, j: Nat) -> Real:
    return vn(q, jx(j, 0), jx(j, 1), jx(j, 3), jx(j, 2))
def jP() -> Nat: ...
def q2(p: Nat, q: Nat) -> Real:
    return (1 - eps()) * emat(p, q) - vm(1, p, q) + sum(vc(p, j) * vc(q, j) for j in range(cN())) + sum(jw(jN() + j) * (jv(p, jN() + j) * jv(q, jN() + j)) for j in range(jP())) + sum(vz(p, i) * vz(q, i) for i in range(nz()))
zloss = sum(sum(zc(p, i) * zc(q, i) for i in range(nz())) * (lm(p, q) * (1 if p == q else 2)) if q <= p else 0 for p in range(ng) for q in range(ng))
assert all(ix(a, l, m, b) < ng and sa(gs(ix(a, l, m, b))) == a and gl(ix(a, l, m, b)) == l and gm(ix(a, l, m, b)) == m and se(gs(ix(a, l, m, b))) == ex(spc(a), l, b) for a in range(19) for l in range(5) for m in range(2 * l + 1) for b in range(nB(spc(a), l)))
assert all(nb(s, l) <= nB(s, l) and all(fb(s, l, b) == 0 and rlen(fa(s, l, b)) == 2 and rn(fa(s, l, b), 0) == l and rn(fa(s, l, b), 1) == l + 2 and ra(fa(s, l, b), 0) == ex(s, l, b) and ra(fa(s, l, b), 1) == ex(s, l, b) and rc(fa(s, l, b), 0) == kapp() + ex(s, l, b) * (2 * real(l) + 3) and rc(fa(s, l, b), 1) == -2 * ex(s, l, b) ** 2 for b in range(nb(s, l))) for s in range(3) for l in range(5))
assert 0 <= eps() and eps() <= 1 / 20 and all(sum(sum(0 if oc(spc(a), t) == 0 else oc(spc(a), t) * (bxe(0, i, a, t) * bxe(1, j, a, t) * bxe(2, k, a, t)) for t in range(nt(spc(a)) + 1)) + o1(spc(a)) for a in range(19)) <= 1 - eps() for i in range(120) for j in range(120) for k in range(120))
assert psd(ng + jN(), lambda p, q: ((q2(p, q) * (1 if p == q else 2) if q <= p else 0) if q < ng else 0) if p < ng else (2 * jw(p - ng) * jv(q, p - ng) if q < ng else (-jw(p - ng) if p == q else 0)))
assert psd(cN(), lambda i, j: (1 if i == j else 0) - cG(i, j))
assert all(jx(j, 0) < 19 and jx(j, 1) < 5 and jx(j, 2) < nq(spc(jx(j, 0)), jx(j, 1)) and jx(j, 3) < 2 * jx(j, 1) + 1 for j in range(jN() + jP()))
assert all(sum(jw(j) if jx(j, 3) == m and jx(j, 2) == k and jx(j, 1) == l and jx(j, 0) == a else 0 for j in range(jN() + jP())) <= mw(spc(a), l, k) for a in range(19) for l in range(5) for k in range(nq(spc(a), l)) for m in range(2 * l + 1))

def kc(j: Nat) -> Real: ...
def kw(j: Nat) -> Real: ...
def kdl(s: Nat) -> Real: ...
def kd0() -> Real: ...
def wN() -> Nat: ...
def wm(i: Nat) -> Real: ...
def la(j: Nat) -> Real: ...
def lb(j: Nat) -> Real: ...
def kN(s: Nat) -> Nat: ...
def km(s: Nat, i: Nat) -> Real: ...
def cm(i: Nat) -> Real: ...
def kl(s: Nat, i: Nat, j: Nat, c: Nat) -> Nat: ...
def kR(s: Nat) -> Real: ...
def wP(r: Real, R: Real, k: Nat) -> Real:
    return qm_below_poles(0, 1, 3, r, R, k) + sum(qm_below_soft(-(kc(a) * kc(b)), 1 / sqrt(kw(a) + kw(b)), 3, r, R, k) for a in range(5) for b in range(5))
@table(wN() + 1)
def wlo(i: Nat) -> Real:
    return wP(wm(i), wm(i + 1), 0) + sum(min(0, wP(wm(i), wm(i + 1), k + 1)) for k in range(3))
@table(2, 20, 900)
def kg(s: Nat, n: Nat, i: Nat) -> Real:
    return rdv(mG(s, n), 0, km(s, i))
@table(2, 20, 899)
def ke(s: Nat, n: Nat, i: Nat) -> Real:
    return rbd(mG(s, n), 3, 2, km(s, i), km(s, i + 1)) * (km(s, i + 1) - km(s, i)) ** 2 / 8 if km(s, i) < km(s, i + 1) else rtl(mG(s, n)) + abs(kg(s, n, i))
def kx(s: Nat, n: Nat, i: Nat) -> Real:
    return max(abs(kg(s, n, i)), abs(kg(s, n, i + 1)))
@table(2, 900, 900, 4)
def kk(s: Nat, i: Nat, j: Nat, l: Nat) -> Real:
    return sum(kap(l) * (kg(s, n, i) * kg(s, n, j)) if mL(s, n) == l else 0 for n in range(nM(s)))
@table(2, 899, 899)
def kE(s: Nat, i: Nat, j: Nat) -> Real:
    return sum(kap(mL(s, n)) * (kx(s, n, i) * ke(s, n, j) + ke(s, n, i) * kx(s, n, j) + ke(s, n, i) * ke(s, n, j)) for n in range(nM(s)))
def kT(k: Nat) -> Real: ...
def kW(k: Nat) -> Real: ...
def chi(s: Nat, x: Real) -> Real:
    return sum(kW(k) * max(0, min(1, 1 / 2 + (kR(s) - x) / (2 * kT(k)))) for k in range(5))
@table(2, 899, 899)
def kch(s: Nat, i: Nat, j: Nat) -> Real:
    return chi(s, km(s, i + 1) + km(s, j + 1))
def kF(z: Real, s: Nat, i: Nat, j: Nat, q: Nat, c: Real) -> Real:
    return z * (la(q) - lb(q) * (km(s, i) * km(s, i) + km(s, j) * km(s, j) - 2 * km(s, i) * km(s, j) * c)) - (kk(s, i, j, 0) + kk(s, i, j, 1) * c + kk(s, i, j, 2) * ((3 * c * c - 1) / 2) + kk(s, i, j, 3) * ((5 * c * c - 3) * c / 2))
@table(2, 900, 900, 7)
def kq(s: Nat, i: Nat, j: Nat, t: Nat) -> Real:
    return km(s, i) * km(s, i) + km(s, j) * km(s, j) if t == 0 else 2 * km(s, i) * km(s, j) if t == 1 else kk(s, i, j, 0) - kk(s, i, j, 2) / 2 if t == 2 else kk(s, i, j, 1) - 3 * kk(s, i, j, 3) / 2 if t == 3 else 3 * kk(s, i, j, 2) / 2 if t == 4 else 5 * kk(s, i, j, 3) / 2 if t == 5 else 3 * abs(kk(s, i, j, 2)) + 15 * abs(kk(s, i, j, 3))
@table(128)
def kh(c: Nat) -> Real:
    return (cm(c + 1) - cm(c)) ** 2 / 8
def kF2(z: Real, s: Nat, i: Nat, j: Nat, q: Nat, c: Real) -> Real:
    return z * (la(q) - lb(q) * (kq(s, i, j, 0) - kq(s, i, j, 1) * c)) - (kq(s, i, j, 2) + c * (kq(s, i, j, 3) + c * (kq(s, i, j, 4) + c * kq(s, i, j, 5))))
assert wm(0) == 0 and wm(wN() + 1) <= wm(wN()) and la(0) == 0 and lb(0) == 0 and cm(0) == -1 and cm(128) == 1
assert all(0 <= wm(i) and all(0 <= lb(j) and la(j) - lb(j) * wm(i) ** 2 <= wlo(i) + kd0() for j in range(256)) for i in range(wN() + 1))
assert all(km(s, 0) == 0 and km(s, kN(s) + 1) <= km(s, kN(s)) and all(0 <= km(s, i) and (km(s, i) < km(s, i + 1) or 10 <= km(s, i + 1)) for i in range(kN(s) + 1)) for s in range(2))
assert all(rn(mG(s, n), t) <= 10 * ra(mG(s, n), t) for s in range(3) for n in range(nM(s)) for t in range(rlen(mG(s, n))))
assert all(-1 <= cm(c) and cm(c + 1) <= 1 for c in range(128))
assert all(kl(s, i, j, c) < 256 and (kl(s, i, j, c) == 0 or km(s, i + 1) + km(s, j + 1) <= 8) and all(kE(s, i, j) - kdl(s) <= min(kF2(kch(s, i, j), s, i + a, j + b, kl(s, i, j, c), cm(c)), kF2(kch(s, i, j), s, i + a, j + b, kl(s, i, j, c), cm(c + 1))) - kq(s, i + a, j + b, 6) * kh(c) for a in range(2) for b in range(2)) for s in range(2) for i in range(kN(s) + 1) for j in range(i + 1) for c in range(128))
assert sum(kW(k) for k in range(5)) <= 1 and all(0 <= kW(k) and 0 < kT(k) and all(kR(spc(a)) + kR(spc(b)) + (2 * kT(k) if b + 1 < a else 0) <= 2 * sqrt(nD(a, b)) for a in range(6) for b in range(a)) for k in range(5))
assert nM(2) == 0

def rq(s: Nat, k: Nat) -> Real: ...
def rwd(k: Nat) -> Real: ...
def sZ(s: Nat) -> Real:
    return 6 if s == 0 else 15 if s == 1 else 1
def vB(s: Nat) -> Real: ...
def vN() -> Nat: ...
def vr(s: Nat, i: Nat) -> Real: ...
vd = eps() / 152
y00 = sqrt(1 / 4 / pi)
def vP(s: Nat, r: Real, R: Real, k: Nat) -> Real:
    return qm_below_poles(vd, -sZ(s), 3, r, R, k) + sum(qm_below_gaussian(uc(s, t), ub(s, t), 3, r, R, k) for t in range(nt(s) + 1)) + sum(qm_below_soft(kc(a) * rq(s, b), 1 / sqrt(kw(a) + rwd(b)), 3, r, R, k) for a in range(5) for b in range(6))
def vq(s: Nat, n: Nat, g: Real, e: Real) -> Real:
    return mc(s, n) * y00 * g - kap(mL(s, n)) * g ** 2 / 2 - abs(mc(s, n) * y00 - kap(mL(s, n)) * g) * e - kap(mL(s, n)) * e ** 2 / 2
def vG(s: Nat, r: Real, R: Real) -> Real:
    return sum(vq(s, n, 0, rtl(mG(s, n))) if 10 <= r else vq(s, n, rdv(mG(s, n), 0, r), (R - r) * rbd(mG(s, n), 2, 1, r, R)) for n in range(nM(s)))
assert 0 < eps() and all(nZ(a) == sZ(spc(a)) for a in range(19)) and all(0 < kw(a) for a in range(5)) and all(0 < rwd(b) for b in range(6))
assert all(vr(s, 0) == 0 and vr(s, vN() + 1) <= vr(s, vN()) and all(0 <= vr(s, i) and (10 <= vr(s, i) or vr(s, i) < vr(s, i + 1)) and vB(s) <= vP(s, vr(s, i), vr(s, i + 1), 0) + sum(min(0, vP(s, vr(s, i), vr(s, i + 1), k + 1)) for k in range(3)) + vG(s, vr(s, i), vr(s, i + 1)) for i in range(vN() + 1)) for s in range(3))
eref = sum(rq(spc(a), j) * soft(rwd(j) + rwd(k), nD(a, b)) * rq(spc(b), k) for a in range(19) for j in range(6) for b in range(19) for k in range(6))
econ = enuc - eref / 2 - 29 * sum(kc(a) * kc(b) * soft(kw(a) + kw(b), 0) for a in range(5) for b in range(5)) - 1653 * (kd0() + sum(kdl(spc(a)) for a in range(6))) + 58 * sum(vB(spc(a)) for a in range(19)) - sum(mc(spc(a), n) ** 2 / 2 for a in range(19) for n in range(nM(spc(a))) for m in range(2 * mL(spc(a), n) + 1))
elow = econ - 58 * kapp() - 2 * zloss - sum(mloss(spc(a), l) for a in range(19) for l in range(5))

def hN() -> Nat: ...
def hA0(i: Nat) -> Real: ...
def hR(i: Nat, k: Nat) -> Real: ...
def hC(i: Nat, p: Nat) -> Real: ...
hn = hN()
@table(hn)
def hA(i: Nat) -> Real:
    return max(hA0(i), 0.001)
@table(hn, hn)
def hq(i: Nat, j: Nat) -> Real:
    return 1 / (hA(i) + hA(j))
@table(hn, hn, 3)
def hP(i: Nat, j: Nat, k: Nat) -> Real:
    return (hA(i) * hR(i, k) + hA(j) * hR(j, k)) / (hA(i) + hA(j))
def hO(i: Nat, j: Nat, k: Nat) -> Real:
    return qm_overlap(hA(i), hR(i, k), 0, hA(j), hR(j, k), 0)
def hO2(i: Nat, j: Nat, k: Nat) -> Real:
    return qm_slopes(hA(i), hR(i, k), 0, hA(j), hR(j, k), 0)
@table(hn, hn)
def hS(i: Nat, j: Nat) -> Real:
    return hO(i, j, 0) * hO(i, j, 1) * hO(i, j, 2)
def sq3(x: Real, y: Real, z: Real) -> Real:
    return x * x + y * y + z * z
def hH(i: Nat, j: Nat) -> Real:
    return (hO2(i, j, 0) * hO(i, j, 1) * hO(i, j, 2) + hO(i, j, 0) * hO2(i, j, 1) * hO(i, j, 2) + hO(i, j, 0) * hO(i, j, 1) * hO2(i, j, 2)) / 2 - sum(nZ(a) * (hS(i, j) * soft(hq(i, j), sq3(hP(i, j, 0) - nX(a, 0), hP(i, j, 1) - nX(a, 1), hP(i, j, 2) - nX(a, 2)))) for a in range(19))
@table(29, 29)
def hW(i: Nat, j: Nat) -> Real:
    return sum(hC(j, p) * sum(hS(p, q) * hC(i, q) for q in range(hn)) for p in range(hn)) - sum(hW(k, j) * hW(k, i) / hW(k, k) for k in range(i))
@table(29, hn)
def hU(i: Nat, p: Nat) -> Real:
    return (hC(i, p) - sum(hW(k, i) / sqrt(hW(k, k)) * hU(k, p) for k in range(i))) / sqrt(hW(i, i))
@table(hn, hn)
def hD(p: Nat, q: Nat) -> Real:
    return sum(hU(i, p) * hU(i, q) for i in range(29))
@table(hn, hn)
def hmu(p: Nat, q: Nat) -> Real:
    return 2 * (1 / sqrt(hq(p, q))) / sqrt(pi)
@table(hn, hn)
def hm(p: Nat, q: Nat) -> Real:
    return 1 if p == q else 2
hthr = 0.0000000001
def hT(p: Nat, q: Nat, r: Nat, s: Nat) -> Real:
    w = (4 * hD(p, q) * hD(r, s) - hD(p, s) * hD(q, r) - hD(p, r) * hD(q, s)) * (hS(p, q) * hS(r, s))
    b = abs(w) * hmu(p, q)
    return b if b < hthr else w * soft(hq(p, q) + hq(r, s), sq3(hP(p, q, 0) - hP(r, s, 0), hP(p, q, 1) - hP(r, s, 1), hP(p, q, 2) - hP(r, s, 2)))
assert all(0 < hW(i, i) for i in range(29))
ehf = enuc + sum((hD(p, q) + hD(p, q)) * hH(p, q) for p in range(hn) for q in range(hn)) + sum(hm(p, r) * sum(hm(p, q) * sum(hm(r, s) * hT(p, q, r, s) for s in range(r + 1)) for q in range(p + 1)) for p in range(hn) for r in range(p + 1)) / 2

assert -561.7919 <= show(elow)
assert show(ehf) < -537.6766
```

The certificate's arrays, by value or by size: kc = [1.1416876474932174, -4.95803581661102, 7.215536029530078, -2.9527299725453475, 0.5535421121330724]; kw = [0.3, 0.45, 0.68, 1.0, 1.5]; kT = [0.1, 0.3, 0.6, 1.0, 1.7]; kW = [0.04961976987631042, 0.16025391147939314, 0.11415920185653446, 0.5629614370806656, 0.11300567970509633]; kR = [2.878, 4.18]; kdl = [4e-06, 4e-06]; wm: 39299; wN = 39297; kd0 = 1.0000000002498001e-06; la: 256; lb: 256; cm: 129; km: 2 × 900; kN = [800, 800]; kl: 2 × 801 × 801 × 128; eps = 3e-05; vr: 3 × 63502; vN = 63500; rq: 3 × 6; rwd = [0.03, 0.2, 0.6, 1.3, 2.6, 5.0]; vB = [-1e-08, -1e-08, -1e-08]; nt = [37, 41, 22]; ub0: 3 × 60; uc: 3 × 60; kapp = 0.1015625; oc: 3 × 60; o1 = [0.012, 0.015, 0.0025]; sS = [0.4116797856718381, 0.5033860136634142, 0.2070095813171977]; box: 3 × 121; bm: 9501; bN = 9499; nB = [[30, 18, 14, 11, 10, 0], [32, 20, 16, 14, 13, 0], [19, 11, 7, 6, 0, 0]]; ex0: 3 × 6 × 36; wl: 3 × 6; sL: 3 × 6 × 9500; sR: 3 × 6 × 9500; nk: 3 × 6 × 2; node: 3 × 6 × 14; pc: 3 × 6 × 2 × 14 × 36; pf: 3 × 6 × 2 × 14 × 36; pw: 3 × 6 × 2 × 14; nM = [9, 14, 0]; mL: 3 × 20; mG: 3 × 20; mc0: 3 × 20; my: 3 × 20; mp: 3 × 20 × 5; nO = [3, 5, 0]; oL = [[0, 0, 1, 0, 0], [0, 0, 1, 0, 1], [0, 0, 0, 0, 0]]; oR = [[1, 2, 3, 0, 0], [129, 130, 131, 132, 133], [0, 0, 0, 0, 0]]; mF: 3 × 20 × 5 × 5; nb = [[30, 18, 14, 11, 10], [32, 20, 16, 14, 13], [0, 0, 0, 0, 0]]; nx = [[38, 38, 16, 8, 2], [91, 104, 42, 24, 8], [0, 0, 0, 0, 0]]; fa: 3 × 5 × 160; fb: 3 × 5 × 160; nq = [[10, 10, 7, 4, 1], [13, 12, 11, 10, 4], [0, 0, 0, 0, 0]]; mw: 3 × 5 × 14; mv: 3 × 5 × 14 × 36; mz: 3 × 5 × 160 × 160; i1: 3 × 20 × 5 × 5 × 5 × 4; i2: 3 × 20 × 5 × 5 × 5 × 4; rN = 331; rlen: 331; rc: 331 × 60; rn: 331 × 60; ra0: 331 × 60; ix: 19 × 5 × 9 × 36; sN = 429; sa: 429; se0: 429; sl: 429; gN = 3669; gs: 3669; gl: 3669; gm: 3669; jw: 770; jx: 770 × 4; jN = 736; jP = 34; cN = 135; ….

The calls to `show` printed:

```text
[-561.7916983325124360981739 +/- 1.21e-4]
[-537.6766194574075783396694 +/- 4.87e-6]
```

## Proof

Comments that start with `-->` or `/->` are Lean's own output: what is new in the first goal and its hypotheses before the next tactic, apart from very long entries. In them, … is a subterm that hasn't changed since that goal or hypothesis was last shown.

```lean
-- Left out here: 1222 repetitive declarations (Config, unit, unitOf, …, orbitals_of_gramSchmidt).
section
open QM Finset Real Numerics
noncomputable def pt (a : ℕ) : Space := !₂[nX a 0, nX a 1, nX a 2]
lemma pt_apply (a : ℕ) (k : Fin 3) : pt a k = nX a k := by fin_cases k <;> rfl
lemma nuc_eq : nuclei = nucleiOf 19 nZ nX := rfl
lemma enuc_eq : nuclearRepulsion nuclei = enuc := by rw [nuc_eq, nuclearRepulsion_nucleiOf]; rfl
lemma nsq (x : Space) : ‖x‖^2 = x 0^2+x 1^2+x 2^2 := by
  simp [EuclideanSpace.norm_sq_eq, Fin.sum_univ_three]
lemma sum3 (f : ℕ → ℝ) : ∑ k ∈ range 3, f k = f 0+f 1+f 2 := by simp [sum_range_succ]
lemma nD_eq (a b) : nD a b = ‖pt a-pt b‖^2 := by rw [nsq, nD, sum3]; /-> ⊢ (nX a 0 - nX b 0) * (nX a 0 - nX b 0) + (nX a 1 - nX b 1) * (nX a 1 - nX b 1) + (nX a 2 - nX b 2) * (nX a 2 - nX b 2) = (pt a - pt b).ofLp 0 ^ 2 + (pt a - pt b).ofLp 1 ^ 2 + (pt a - pt b).ofLp 2 ^ 2 -/ simp [pt, sq]
lemma soft_eq (s : ℝ) {r : ℝ} (hr : 0 ≤ r) : soft s (r^2) = softCoulomb (1/√s) r := by
  unfold soft; split_ifs with h
  --> h : 123e-9 < r ^ 2  ⊢ erf √(r ^ 2 / s) / √(r ^ 2) = softCoulomb (1 / √s) r
  · rw [softCoulomb_eq_erf _ (by rintro rfl; norm_num at h), sqrt_div (sq_nonneg _), sqrt_sq hr]; congr 2; /-> ⊢ r / √s = 1 / √s * r -/ ring
  --> h : ¬123e-9 < r ^ 2  ⊢ 2 * (1 / √s) / √π * boys 0 ((1 / √s) ^ 2 * r ^ 2) = softCoulomb (1 / √s) r
  · rw [softCoulomb_eq_boys]
lemma scg {n : ℕ} {f g : ℕ → ℝ} (h : ∀ i < n, f i = g i) : ∑ i ∈ range n, f i = ∑ i ∈ range n, g i :=
  sum_congr rfl fun i hi => h i (mem_range.1 hi)
lemma sle {n : ℕ} {f g : ℕ → ℝ} (h : ∀ i < n, f i ≤ g i) : ∑ i ∈ range n, f i ≤ ∑ i ∈ range n, g i :=
  sum_le_sum fun i hi => h i (mem_range.1 hi)
macro "isplit" loc:(Lean.Parser.Tactic.location)? : tactic => `(tactic| simp (disch := fun_prop) only [integral_add, integral_sub, integral_finsetSum, integral_const_mul, integral_div, integral_neg] $[$loc]?)
lemma icg {X} [MeasurableSpace X] {μ : Measure X} {f g : X → ℝ} (h : ∀ x, f x = g x) : ∫ x, f x ∂μ = ∫ x, g x ∂μ := by simp only [h]
end

-- Module Rad
section
open QM Finset Real Numerics
noncomputable def pr (n : ℕ) (a r : ℝ) := r^n*exp (-a*r^2)
lemma pr_trial (n) {a : ℝ} (h : 0 < a) : Trial (pr n a) := by
  have : Trial fun r : ℝ => exp (-a*r^2) := Trial.exp_of_sq (by fun_prop) h 0 (by simp)
  unfold pr; fun_prop
@[fun_prop] lemma pr_rapid (n) {a : ℝ} (h : 0 < a) : Rapid (pr n a) := (pr_trial n h).rapid
lemma pr_mul (n m a b r) : pr n a r*pr m b r = pr (n+m) (a+b) r := by
  simp only [pr, neg_add, add_mul, exp_add]; ring
noncomputable def I0 (f : ℝ → ℝ) := ∫ r in Set.Ioi 0, f r
lemma I0_add {f g : ℝ → ℝ} (hf : Rapid f) (hg : Rapid g) : I0 (fun r => f r+g r) = I0 f+I0 g := integral_add hf.integrable.restrict hg.integrable.restrict
lemma I0_sub {f g : ℝ → ℝ} (hf : Rapid f) (hg : Rapid g) : I0 (fun r => f r-g r) = I0 f-I0 g := integral_sub hf.integrable.restrict hg.integrable.restrict
lemma I0_mul (c : ℝ) (f : ℝ → ℝ) : I0 (fun r => c*f r) = c*I0 f := integral_const_mul _ _
lemma I0_sum {ι} (s : Finset ι) {f : ι → ℝ → ℝ} (hf : ∀ i, Rapid (f i)) : I0 (fun r => ∑ i ∈ s, f i r) = ∑ i ∈ s, I0 (f i) := integral_finsetSum _ fun i _ => (hf i).integrable.restrict
lemma I0_cg {f g : ℝ → ℝ} (h : ∀ r, f r = g r) : I0 f = I0 g := icg h
macro "rsplit" loc:(Lean.Parser.Tactic.location)? : tactic => `(tactic| simp (disch := first | fun_prop | (intro _; fun_prop)) only [I0_add, I0_sub, I0_mul, I0_sum] $[$loc]?)
lemma gam_eq (n : ℕ) : gam n = Gamma ((n+1)/2)/2 := …  -- left out, as it's much like another proof
lemma mom_eq (n) {a : ℝ} (h : 0 < a) : I0 (pr n a) = mom n a := by
  have := integral_rpow_mul_exp_neg_mul_rpow (p := 2) (q := n) two_pos (by linarith [n.cast_nonneg (α := ℝ)]) h
  --> this : ∫ (x : ℝ) in Set.Ioi 0, x ^ ↑n * rexp (-a * x ^ 2) = a ^ (-(↑n + 1) / 2) * (1 / 2) * Gamma ((↑n + 1) / 2)
  simp only [rpow_natCast, rpow_two] at this
  --> this : ∫ (x : ℝ) in Set.Ioi 0, x ^ n * rexp (-a * x ^ 2) = a ^ (-(↑n + 1) / 2) * (1 / 2) * Gamma ((↑n + 1) / 2)
  unfold I0 pr; rw [this, mom, gam_eq, sqrt_eq_rpow, ← rpow_natCast, ← rpow_mul h.le, neg_div, rpow_neg h.le]; push_cast; /-> ⊢ (a ^ ((↑n + 1) / 2))⁻¹ * (1 / 2) * Gamma ((↑n + 1) / 2) = Gamma ((↑n + 1) / 2) / 2 / a ^ (1 / 2 * (↑n + 1)) -/ ring_nf
lemma ra_pos (i t) : 0 < ra i t := lt_max_of_lt_right (by norm_num)
noncomputable def Rd (i : ℕ) (r : ℝ) := ∑ t ∈ range (rlen i), rc i t*pr (rn i t) (ra i t) r
@[fun_prop] lemma Rd_rapid (i) : Rapid (Rd i) := by
  have := fun t => pr_rapid (rn i t) (ra_pos i t)
  --> this : ∀ (t : ℕ), Rapid (pr (rn i t) (ra i t))
  unfold Rd; /-> ⊢ Rapid fun r => ∑ t ∈ range (rlen i), rc i t * pr (rn i t) (ra i t) r -/ fun_prop
noncomputable def R1 (b : ℕ) (r : ℝ) := if b = 0 then 1 else Rd (b-1) r
@[fun_prop] lemma R1_slow (b) : Slow (R1 b) := by
  unfold R1; /-> ⊢ Slow fun r => if b = 0 then 1 else Rd (b - 1) r -/ by_cases h : b = 0 <;> simp only [h, if_true, if_false] <;> fun_prop
lemma mo_step (i) {f : ℝ → ℝ} (hf : Slow f) {m : ℕ → ℝ → ℝ} (h : ∀ n a, 0 < a → I0 (fun r => f r*pr n a r) = m n a) (n) {a : ℝ} (ha : 0 ≤ a) :
    I0 (fun r => Rd i r*f r*pr n a r) = ∑ t ∈ range (rlen i), rc i t*m (n+rn i t) (a+ra i t) := by
  have p t : 0 < a+ra i t := by linarith [ra_pos i t]
  have := fun t => pr_rapid (n+rn i t) (p t)
  --> this : ∀ (t : ℕ), Rapid (pr (n + rn i t) (a + ra i t))
  simp only [← h _ _ (p _), ← I0_mul]; rw [← I0_sum _ (by intro t; have := this t; /-> t : ℕ;  this : Rapid (pr (n + rn i t) (a + ra i t))  ⊢ Rapid fun r => rc i t * (f r * pr (n + rn i t) (a + ra i t) r) -/ fun_prop)]
  --> ⊢ … = I0 fun r => ∑ i_1 ∈ range (rlen i), rc i i_1 * (f r * pr (n + rn i i_1) (a + ra i i_1) r)
  refine I0_cg fun r => ?_
  --> r : ℝ
  --> ⊢ Rd i r * f r * pr n a r = ∑ i_1 ∈ range (rlen i), rc i i_1 * (f r * pr (n + rn i i_1) (a + ra i i_1) r)
  simp only [Rd, sum_mul, ← pr_mul]; /-> ⊢ ∑ i_1 ∈ range (rlen i), rc i i_1 * pr (rn i i_1) (ra i i_1) r * f r * pr n a r = ∑ x ∈ range (rlen i), rc i x * (f r * (pr n a r * pr (rn i x) (ra i x) r)) -/ exact scg fun _ _ => by ring
lemma mo2_eq (i j n) {a : ℝ} (ha : 0 ≤ a) : I0 (fun r => Rd i r*Rd j r*pr n a r) = mo2 i j n a :=
  mo_step i (by fun_prop) (m := mo1 j) (fun n a h => by
    --> ⊢ (I0 fun r => Rd j r * pr n a r) = mo1 j n a
    simpa [mo1] using mo_step j (f := fun _ => 1) (by fun_prop) (m := mom) (fun n a h => by simpa using mom_eq n h) n h.le) n ha
lemma mo3_eq (b i j n) {a : ℝ} (ha : 0 ≤ a) : I0 (fun r => R1 b r*(Rd i r*Rd j r)*pr n a r) = mo3 b i j n a := by
  unfold R1 mo3; split_ifs
  --> h✝ : b = 0  ⊢ (I0 fun r => 1 * (Rd i r * Rd j r) * pr n a r) = mo2 i j n a
  · simpa using mo2_eq i j n ha
  --> h✝ : ¬b = 0
  --> ⊢ (I0 fun r => Rd (b - 1) r * (Rd i r * Rd j r) * pr n a r) = ∑ t ∈ range (rlen (b - 1)), rc (b - 1) t * mo2 i j (n + rn (b - 1) t) (a + ra (b - 1) t)
  · exact mo_step _ (by fun_prop) (fun n a h => mo2_eq i j n h.le) n ha
noncomputable def ip (f g : ℝ → ℝ) := I0 fun r => r^2*(f r*g r)
lemma ip_comm (f g) : ip f g = ip g f := I0_cg fun _ => by ring
lemma mo4_eq (c b i j) : ip (fun r => Rd i r*R1 b r) (fun r => Rd j r*R1 c r) = mo4 c b i j 2 0 := by
  unfold mo4; split_ifs with h
  --> h : c = 0  ⊢ (ip (fun r => Rd i r * R1 b r) fun r => Rd j r * R1 c r) = mo3 b i j 2 0
  · rw [← mo3_eq _ _ _ _ le_rfl]; /-> ⊢ (ip (fun r => Rd i r * R1 b r) fun r => Rd j r * R1 c r) = I0 fun r => R1 b r * (Rd i r * Rd j r) * pr 2 0 r -/ exact I0_cg fun r => by simp [R1.eq_1 c, pr, if_pos h]; /-> r : ℝ  ⊢ r ^ 2 * (Rd i r * R1 b r * Rd j r) = R1 b r * (Rd i r * Rd j r) * r ^ 2 -/ ring
  --> h : ¬c = 0
  --> ⊢ … = ∑ t ∈ range (rlen (c - 1)), rc (c - 1) t * mo3 b i j (2 + rn (c - 1) t) (0 + ra (c - 1) t)
  · rw [← mo_step _ (by fun_prop) (fun n a h => mo3_eq b i j n h.le) 2 le_rfl]
    --> ⊢ … = I0 fun r => Rd (c - 1) r * (R1 b r * (Rd i r * Rd j r)) * pr 2 0 r
    exact I0_cg fun r => by simp [R1.eq_1 c, h, pr]; /-> r : ℝ  ⊢ r ^ 2 * (Rd i r * R1 b r * (Rd j r * Rd (c - 1) r)) = Rd (c - 1) r * (R1 b r * (Rd i r * Rd j r)) * r ^ 2 -/ ring
lemma ip_Rd (i j) : ip (Rd i) (Rd j) = mo2 i j 2 0 := by
  rw [← mo2_eq _ _ _ le_rfl]; /-> ⊢ ip (Rd i) (Rd j) = I0 fun r => Rd i r * Rd j r * pr 2 0 r -/ exact I0_cg fun r => by simp [pr]; /-> r : ℝ  ⊢ r ^ 2 * (Rd i r * Rd j r) = Rd i r * Rd j r * r ^ 2 -/ ring
lemma ip_sum {ι} (s : Finset ι) (c : ι → ℝ) {f : ι → ℝ → ℝ} {g} (hf : ∀ i, Rapid (f i)) (hg : Rapid g) : ip (fun r => ∑ i ∈ s, c i*f i r) g = ∑ i ∈ s, c i*ip (f i) g := by
  simp only [ip, ← I0_mul]; rw [← I0_sum _ (by intro i; /-> i : ι  ⊢ Rapid fun r => c i * (r ^ 2 * (f i r * g r)) -/ fun_prop)]
  --> ⊢ (I0 fun r => r ^ 2 * ((∑ i ∈ s, c i * f i r) * g r)) = I0 fun r => ∑ i ∈ s, c i * (r ^ 2 * (f i r * g r))
  exact I0_cg fun r => by simp only [sum_mul, mul_sum]; /-> r : ℝ  ⊢ ∑ i ∈ s, r ^ 2 * (c i * f i r * g r) = ∑ i ∈ s, c i * (r ^ 2 * (f i r * g r)) -/ exact sum_congr rfl fun _ _ => by ring
lemma pdv0 (n a r) : pdv 0 n a r = r^n := by rw [pdv]; simp
lemma pdvS (k n a r) : pdv (k+1) n a r = n*pdv k (n-1) a r+2*a*pdv k (n+1) a r := by rw [pdv]; simp
lemma pdv_d (k n) (a r : ℝ) : HasDerivAt (fun r => pdv k n (-a) r*exp (-a*r^2)) (pdv (k+1) n (-a) r*exp (-a*r^2)) r := by
  induction k generalizing n with
  --> ⊢ HasDerivAt (fun r => pdv 0 n (-a) r * rexp (-a * r ^ 2)) (pdv (0 + 1) n (-a) r * rexp (-a * r ^ 2)) r
  | zero => simp only [pdvS, pdv0]; /-> ⊢ HasDerivAt (fun r => r ^ n * rexp (-a * r ^ 2)) ((↑n * r ^ (n - 1) + 2 * -a * r ^ (n + 1)) * rexp (-a * r ^ 2)) r -/ exact ((hasDerivAt_pow n r).fun_mul ((hasDerivAt_pow 2 r).const_mul (-a)).exp).congr_deriv (by simp; /-> ⊢ ↑n * r ^ (n - 1) * rexp (-(a * r ^ 2)) + -(r ^ n * (rexp (-(a * r ^ 2)) * (a * (2 * r)))) = (↑n * r ^ (n - 1) + -(2 * a * r ^ (n + 1))) * rexp (-(a * r ^ 2)) -/ ring)
  | succ k h =>
    --> h : ∀ (n : ℕ), HasDerivAt (fun r => pdv k n (-a) r * rexp (-a * r ^ 2)) (pdv (k + 1) n (-a) r * rexp (-a * r ^ 2)) r
    --> ⊢ HasDerivAt (fun r => pdv (k + 1) n (-a) r * rexp (-a * r ^ 2)) (pdv (k + 1 + 1) n (-a) r * rexp (-a * r ^ 2)) r
    rw [pdvS (k+1)]; simp only [pdvS k n]
    --> ⊢ HasDerivAt (fun r => (↑n * pdv k (n - 1) (-a) r + 2 * -a * pdv k (n + 1) (-a) r) * rexp (-a * r ^ 2)) ((↑n * pdv (k + 1) (n - 1) (-a) r + 2 * -a * pdv (k + 1) (n + 1) (-a) r) * rexp (-a * r ^ 2)) r
    simpa only [add_mul, mul_assoc] using ((h (n-1)).const_mul (n:ℝ)).fun_add ((h (n+1)).const_mul (2*-a))
lemma pdv_le (k n) {a r R : ℝ} (ha : 0 ≤ a) (h0 : 0 ≤ r) (h : r ≤ R) : |pdv k n (-a) r| ≤ pdv k n a R := by
  induction k generalizing n with
  | zero => simp only [pdv0, abs_pow, abs_of_nonneg h0]; gcongr
  | succ k h =>
    simp only [pdvS]; refine (abs_add_le _ _).trans ?_
    simp only [abs_mul, abs_neg, abs_of_nonneg ha, abs_two, Nat.abs_cast]; gcongr <;> apply h
lemma rdv_d (i k r) : HasDerivAt (rdv i k) (rdv i (k+1) r) r := HasDerivAt.fun_sum fun t _ => (pdv_d _ _ _ _).const_mul _
lemma rdv0 (i r) : rdv i 0 r = Rd i r := by simp only [rdv, pdv0, Rd, pr]
lemma rdv_mv {i k} {r R B x : ℝ} (h : ∀ x ∈ Set.Icc r R, |rdv i (k+1) x| ≤ B) (hx : x ∈ Set.Icc r R) : |rdv i k x-rdv i k r| ≤ (R-r)*B := by
  have := norm_image_sub_le_of_norm_deriv_le_segment' (fun x _ => (rdv_d i k x).hasDerivWithinAt) (fun x hx => h x (Set.Ico_subset_Icc_self hx)) x hx
  --> this : ‖rdv i k x - rdv i k r‖ ≤ B * (x - r)
  exact this.trans (by nlinarith [(abs_nonneg _).trans (h x hx), hx.2])
lemma rbd_le (i j k) {r R : ℝ} (h0 : 0 ≤ r) : ∀ x ∈ Set.Icc r R, |rdv i k x| ≤ rbd i j k r R := by
  induction j generalizing k with
  | zero =>
    --> ⊢ ∀ x ∈ Set.Icc r R, |rdv i k x| ≤ rbd i 0 k r R
    rintro x ⟨h1, h2⟩; rw [rbd, if_pos rfl]; refine (abs_sum_le_sum_abs _ _).trans (sle fun t _ => ?_)
    --> x : ℝ;  h1 : r ≤ x;  h2 : x ≤ R;  t : ℕ;  x✝ : t < rlen i
    --> ⊢ |rc i t * (pdv k (rn i t) (-ra i t) x * rexp (-ra i t * x ^ 2))| ≤ |rc i t| * (pdv k (rn i t) (ra i t) R * rexp (-ra i t * r ^ 2))
    have p := ra_pos i t
    --> p : 0 < ra i t
    have := pdv_le k (rn i t) p.le (h0.trans h1) h2
    --> this : |pdv k (rn i t) (-ra i t) x| ≤ pdv k (rn i t) (ra i t) R
    have := (abs_nonneg _).trans this
    --> this : 0 ≤ pdv k (rn i t) (ra i t) R
    simp only [abs_mul, abs_exp, neg_mul]; /-> ⊢ |rc i t| * (|pdv k (rn i t) (-ra i t) x| * rexp (-(ra i t * x ^ 2))) ≤ |rc i t| * (pdv k (rn i t) (ra i t) R * rexp (-(ra i t * r ^ 2))) -/ gcongr
  | succ j h =>
    --> h : ∀ (k : ℕ), ∀ x ∈ Set.Icc r R, |rdv i k x| ≤ rbd i j k r R
    --> ⊢ ∀ x ∈ Set.Icc r R, |rdv i k x| ≤ rbd i (j + 1) k r R
    intro x hx; rw [rbd]; simp
    --> x : ℝ;  hx : x ∈ Set.Icc r R  ⊢ |rdv i k x| ≤ |rdv i k r| + (R - r) * rbd i j (k + 1) r R
    linarith [rdv_mv (h (k+1)) hx, abs_sub_abs_le_abs_sub (rdv i k x) (rdv i k r)]
lemma rtl_le {i} (h : ∀ t < rlen i, (rn i t : ℝ) ≤ 10*ra i t) {r : ℝ} (hr : 10 ≤ r) : |Rd i r| ≤ rtl i := by
  refine (abs_sum_le_sum_abs _ _).trans (sle fun t ht => ?_)
  --> t : ℕ;  ht : t < rlen i
  --> ⊢ |rc i t * pr (rn i t) (ra i t) r| ≤ |rc i t| * rexp (10 * ↑(rn i t) - 100 * ra i t)
  rw [abs_mul]; gcongr; rw [pr, abs_of_nonneg (by positivity)]
  --> ⊢ r ^ rn i t * rexp (-ra i t * r ^ 2) ≤ rexp (10 * ↑(rn i t) - 100 * ra i t)
  calc _ ≤ exp r^rn i t*exp (-ra i t*r^2) := by gcongr; /-> ⊢ r ≤ rexp r -/ linarith [add_one_le_exp r]
    _ ≤ _ := by
      rw [← exp_nat_mul, ← exp_add]; gcongr 1
      --> ⊢ ↑(rn i t) * r + -ra i t * r ^ 2 ≤ 10 * ↑(rn i t) - 100 * ra i t
      nlinarith [mul_le_mul_of_nonneg_left (h t ht) (sub_nonneg.2 hr), mul_nonneg (mul_nonneg (ra_pos i t).le (by linarith : 0 ≤ r)) (sub_nonneg.2 hr)]
lemma interp_le {f f' f'' : ℝ → ℝ} {a b M t : ℝ} (d : ∀ x, HasDerivAt f (f' x) x) (d' : ∀ x, HasDerivAt f' (f'' x) x) (h : ∀ x ∈ Set.Icc a b, |f'' x| ≤ M) (hab : a < b) (ht : t ∈ Set.Icc 0 1) :
    (1-t)*f a+t*f b-M*(b-a)^2/8 ≤ f ((1-t)*a+t*b) := by
  obtain ⟨s, hs⟩ : ∃ s, f b = f a+s*(b-a) := ⟨(f b-f a)/(b-a), by field_simp [sub_ne_zero.2 hab.ne']; /-> ⊢ f b = f a + (f b - f a) -/ ring⟩
  have := min_ends_sub_le (f := fun x => f x-s*x) (f' := fun x => f' x-s*1) (f'' := f'') (a := a) (b := b) (x := (1-t)*a+t*b) (M := M)
    (fun x hx => ⟨(d x).sub ((hasDerivAt_id x).const_mul s), (d' x).sub_const _, (abs_le.1 (h x hx)).2⟩) ((abs_nonneg _).trans (h a ⟨le_rfl, hab.le⟩)) ⟨by nlinarith [ht.1], by nlinarith [ht.2]⟩
  --> this : min (f a - s * a) (f b - s * b) - M * (b - a) ^ 2 / 8 ≤ f ((1 - t) * a + t * b) - s * ((1 - t) * a + t * b)
  rw [min_eq_left (by linarith)] at this; rw [hs]; /-> this : f a - s * a - M * (b - a) ^ 2 / 8 ≤ f ((1 - t) * a + t * b) - s * ((1 - t) * a + t * b)  ⊢ (1 - t) * f a + t * (f a + s * (b - a)) - M * (b - a) ^ 2 / 8 ≤ f ((1 - t) * a + t * b) -/ linarith
lemma Rd_interp (i) {a b t : ℝ} (h0 : 0 ≤ a) (hab : a < b) (ht : t ∈ Set.Icc 0 1) : |Rd i ((1-t)*a+t*b)-((1-t)*Rd i a+t*Rd i b)| ≤ rbd i 3 2 a b*(b-a)^2/8 := by
  have h1 := interp_le (rdv_d i 0) (rdv_d i 1) (rbd_le i 3 2 h0) hab ht
  --> h1 : (1 - t) * rdv i 0 a + t * rdv i 0 b - rbd i 3 2 a b * (b - a) ^ 2 / 8 ≤ rdv i 0 ((1 - t) * a + t * b)
  have h2 := interp_le (fun x => (rdv_d i 0 x).fun_neg) (fun x => (rdv_d i 1 x).fun_neg) (fun x hx => (abs_neg _).trans_le (rbd_le i 3 2 h0 x hx)) hab ht
  --> h2 : (1 - t) * -rdv i 0 a + t * -rdv i 0 b - rbd i 3 2 a b * (b - a) ^ 2 / 8 ≤ -rdv i 0 ((1 - t) * a + t * b)
  simp only [rdv0] at h1 h2; rw [abs_le]; /-> h1 : (1 - t) * Rd i a + t * Rd i b - rbd i 3 2 a b * (b - a) ^ 2 / 8 ≤ Rd i ((1 - t) * a + t * b);  h2 : (1 - t) * -Rd i a + t * -Rd i b - rbd i 3 2 a b * (b - a) ^ 2 / 8 ≤ -Rd i ((1 - t) * a + t * b)  ⊢ -(rbd i 3 2 a b * (b - a) ^ 2 / 8) ≤ … ∧ Rd i ((1 - t) * a + t * b) - ((1 - t) * Rd i a + t * Rd i b) ≤ rbd i 3 2 a b * (b - a) ^ 2 / 8 -/ constructor <;> linarith
lemma cover (g : ℕ → ℝ) (n) {x : ℝ} (h : g 0 ≤ x) (hn : g (n+1) ≤ g n) : ∃ i < n+1, g i ≤ x ∧ (g i < g (i+1) → x ≤ g (i+1)) := by
  by_contra! H
  --> H : ∀ i < n + 1, g i ≤ x → g i < g (i + 1) ∧ g (i + 1) < x  ⊢ False
  have : ∀ i ≤ n, g i ≤ x := by
    intro i; induction i with
    --> ⊢ 0 ≤ n → g 0 ≤ x
    | zero => exact fun _ => h
    --> i : ℕ;  ih : i ≤ n → g i ≤ x  ⊢ i + 1 ≤ n → g (i + 1) ≤ x
    | succ i ih => exact fun hi => (H i (by omega) (ih (by omega))).2.le
  linarith [(H n (by omega) (this n le_rfl)).1]
end

-- Module Harm
section
open QM Finset Real Numerics
noncomputable def Y (l m : ℕ) := solidHarmonic l ((m:ℤ)-l)
noncomputable def LP (l : ℕ) (c : ℝ) : ℝ := match l with
  | 0 => (1)
  | 1 => (c)
  | 2 => (3*c^2/2 - 1/2)
  | 3 => (5*c^3/2 - 3*c/2)
  | 4 => (35*c^4/8 - 15*c^2/4 + 3/8)
  | 5 => (63*c^5/8 - 35*c^3/4 + 15*c/8)
  | 6 => (231*c^6/16 - 315*c^4/16 + 105*c^2/16 - 5/16)
  | 7 => (429*c^7/16 - 693*c^5/16 + 315*c^3/16 - 35*c/16)
  | _ => 0
lemma sqm {a : ℝ} (h : 0 ≤ a) (u v : ℝ) : √(a/π)*u*(√(a/π)*v) = a*u*v/π := by
  rw [mul_mul_mul_comm, mul_self_sqrt (by positivity)]; /-> ⊢ a / π * (u * v) = a * u * v / π -/ ring
lemma Y0_0 (x : Space) : Y 0 0 x = √(1/4/π)*(1) := by
  unfold Y solidHarmonic; rw [nsq]; congr 1
  --> ⊢ √((2 * ↑0 + 1) * ↑(0 - (↑0 - ↑0).natAbs).factorial / ((if ↑0 - ↑0 = 0 then 4 else 2) * π * ↑(0 + (↑0 - ↑0).natAbs).factorial)) = √(1 / 4 / π)
  · congr 1; /-> ⊢ … / … = 1 / 4 / π -/ norm_num [Nat.factorial] <;> ring
  --> ⊢ legendreFactor (↑0 - ↑0).natAbs (x.ofLp 2) (x.ofLp 0 ^ 2 + x.ofLp 1 ^ 2 + x.ofLp 2 ^ 2) (0 - (↑0 - ↑0).natAbs) * ((if 0 ≤ ↑0 - ↑0 then 1 else -Complex.I) * (↑(x.ofLp 0) + ↑(x.ofLp 1) * Complex.I) ^ (↑0 - ↑0).natAbs).re = 1
  · norm_num [legendreFactor, prod_range_succ, pow_succ, -mul_eq_mul_left_iff, -mul_eq_mul_right_iff] <;> ring
lemma add0 (x y : Space) : ∑ m ∈ range 1, Y 0 m x*Y 0 m y = 1/4*((1)*(x 0*y 0+x 1*y 1+x 2*y 2)^0*(‖x‖^2*‖y‖^2)^0)/π := by
  simp only [sum_range_succ, sum_range_zero, zero_add, nsq, Y0_0]
  --> ⊢ √(1 / 4 / π) * 1 * (√(1 / 4 / π) * 1) = 1 / 4 * (… * ((x.ofLp 0 ^ 2 + x.ofLp 1 ^ 2 + x.ofLp 2 ^ 2) * (y.ofLp 0 ^ 2 + y.ofLp 1 ^ 2 + y.ofLp 2 ^ 2)) ^ 0) / π
  simp (disch := norm_num) only [sqm, ← add_div]
  --> ⊢ 1 / 4 * 1 * 1 / π = …
  congr 1; /-> ⊢ 1 / 4 * 1 * 1 = … -/ ring
lemma Y1_0 (x : Space) : Y 1 0 x = √(3/4/π)*(x 1) := by
  unfold Y solidHarmonic; rw [nsq]; congr 1
  --> ⊢ √((2 * ↑1 + 1) * ↑(1 - (↑0 - ↑1).natAbs).factorial / ((if ↑0 - ↑1 = 0 then 4 else 2) * π * ↑(1 + (↑0 - ↑1).natAbs).factorial)) = √(3 / 4 / π)
  · congr 1; /-> ⊢ … / … = 3 / 4 / π -/ norm_num [Nat.factorial] <;> ring
  --> ⊢ legendreFactor (↑0 - ↑1).natAbs (x.ofLp 2) (x.ofLp 0 ^ 2 + x.ofLp 1 ^ 2 + x.ofLp 2 ^ 2) (1 - (↑0 - ↑1).natAbs) * ((if 0 ≤ ↑0 - ↑1 then 1 else -Complex.I) * (↑(x.ofLp 0) + ↑(x.ofLp 1) * Complex.I) ^ (↑0 - ↑1).natAbs).re = x.ofLp 1
  · norm_num [legendreFactor, prod_range_succ, pow_succ, -mul_eq_mul_left_iff, -mul_eq_mul_right_iff] <;> ring
lemma Y1_1 (x : Space) : Y 1 1 x = √(3/4/π)*(x 2) := …  -- left out, as it's much like another proof
lemma Y1_2 (x : Space) : Y 1 2 x = √(3/4/π)*(x 0) := …  -- left out, as it's much like another proof
lemma add1 (x y : Space) : ∑ m ∈ range 3, Y 1 m x*Y 1 m y = 3/4*((1)*(x 0*y 0+x 1*y 1+x 2*y 2)^1*(‖x‖^2*‖y‖^2)^0)/π := …  -- left out, as it's much like another proof
lemma Y2_0 (x : Space) : Y 2 0 x = √(5/48/π)*(6*x 0*x 1) := by
  unfold Y solidHarmonic; rw [nsq]; congr 1
  --> ⊢ √((2 * ↑2 + 1) * ↑(2 - (↑0 - ↑2).natAbs).factorial / ((if ↑0 - ↑2 = 0 then 4 else 2) * π * ↑(2 + (↑0 - ↑2).natAbs).factorial)) = √(5 / 48 / π)
  · congr 1; /-> ⊢ … / … = 5 / 48 / π -/ norm_num [Nat.factorial] <;> ring
  --> ⊢ legendreFactor (↑0 - ↑2).natAbs (x.ofLp 2) (x.ofLp 0 ^ 2 + x.ofLp 1 ^ 2 + x.ofLp 2 ^ 2) (2 - (↑0 - ↑2).natAbs) * ((if 0 ≤ ↑0 - ↑2 then 1 else -Complex.I) * (↑(x.ofLp 0) + ↑(x.ofLp 1) * Complex.I) ^ (↑0 - ↑2).natAbs).re = 6 * x.ofLp 0 * x.ofLp 1
  · norm_num [legendreFactor, prod_range_succ, pow_succ, -mul_eq_mul_left_iff, -mul_eq_mul_right_iff] <;> ring
lemma Y2_1 (x : Space) : Y 2 1 x = √(5/12/π)*(3*x 1*x 2) := …  -- left out, as it's much like another proof
lemma Y2_2 (x : Space) : Y 2 2 x = √(5/4/π)*(-x 0^2/2 - x 1^2/2 + x 2^2) := by
  unfold Y solidHarmonic; rw [nsq]; congr 1
  --> ⊢ √((2 * ↑2 + 1) * ↑(2 - (↑2 - ↑2).natAbs).factorial / ((if ↑2 - ↑2 = 0 then 4 else 2) * π * ↑(2 + (↑2 - ↑2).natAbs).factorial)) = √(5 / 4 / π)
  · congr 1; /-> ⊢ … / … = 5 / 4 / π -/ norm_num [Nat.factorial] <;> ring
  --> ⊢ legendreFactor (↑2 - ↑2).natAbs (x.ofLp 2) (x.ofLp 0 ^ 2 + x.ofLp 1 ^ 2 + x.ofLp 2 ^ 2) (2 - (↑2 - ↑2).natAbs) * ((if 0 ≤ ↑2 - ↑2 then 1 else -Complex.I) * (↑(x.ofLp 0) + ↑(x.ofLp 1) * Complex.I) ^ (↑2 - ↑2).natAbs).re = … + x.ofLp 2 ^ 2
  · norm_num [legendreFactor, prod_range_succ, pow_succ, -mul_eq_mul_left_iff, -mul_eq_mul_right_iff] <;> ring
lemma Y2_3 (x : Space) : Y 2 3 x = √(5/12/π)*(3*x 0*x 2) := …  -- left out, as it's much like another proof
lemma Y2_4 (x : Space) : Y 2 4 x = √(5/48/π)*(3*x 0^2 - 3*x 1^2) := by
  unfold Y solidHarmonic; rw [nsq]; congr 1
  --> ⊢ √((2 * ↑2 + 1) * ↑(2 - (↑4 - ↑2).natAbs).factorial / ((if ↑4 - ↑2 = 0 then 4 else 2) * π * ↑(2 + (↑4 - ↑2).natAbs).factorial)) = √(5 / 48 / π)
  · congr 1; norm_num [Nat.factorial] <;> ring
  --> ⊢ legendreFactor (↑4 - ↑2).natAbs (x.ofLp 2) (x.ofLp 0 ^ 2 + x.ofLp 1 ^ 2 + x.ofLp 2 ^ 2) (2 - (↑4 - ↑2).natAbs) * ((if 0 ≤ ↑4 - ↑2 then 1 else -Complex.I) * (↑(x.ofLp 0) + ↑(x.ofLp 1) * Complex.I) ^ (↑4 - ↑2).natAbs).re = 3 * x.ofLp 0 ^ 2 - 3 * x.ofLp 1 ^ 2
  · norm_num [legendreFactor, prod_range_succ, pow_succ, -mul_eq_mul_left_iff, -mul_eq_mul_right_iff] <;> ring
lemma add2 (x y : Space) : ∑ m ∈ range 5, Y 2 m x*Y 2 m y = 5/4*((3/2)*(x 0*y 0+x 1*y 1+x 2*y 2)^2*(‖x‖^2*‖y‖^2)^0+(-1/2)*(x 0*y 0+x 1*y 1+x 2*y 2)^0*(‖x‖^2*‖y‖^2)^1)/π := by
  simp only [sum_range_succ, sum_range_zero, zero_add, nsq, Y2_0, Y2_1, Y2_2, Y2_3, Y2_4]
  simp (disch := norm_num) only [sqm, ← add_div]
  congr 1; ring
lemma Y3_0 (x : Space) : Y 3 0 x = √(7/1440/π)*(45*x 0^2*x 1 - 15*x 1^3) := …  -- left out, as it's much like another proof
lemma Y3_1 (x : Space) : Y 3 1 x = √(7/240/π)*(30*x 0*x 1*x 2) := …  -- left out, as it's much like another proof
lemma Y3_2 (x : Space) : Y 3 2 x = √(7/24/π)*(-3*x 0^2*x 1/2 - 3*x 1^3/2 + 6*x 1*x 2^2) := …  -- left out, as it's much like another proof
lemma Y3_3 (x : Space) : Y 3 3 x = √(7/4/π)*(-3*x 0^2*x 2/2 - 3*x 1^2*x 2/2 + x 2^3) := by
  unfold Y solidHarmonic; rw [nsq]; congr 1
  --> ⊢ √((2 * ↑3 + 1) * ↑(3 - (↑3 - ↑3).natAbs).factorial / ((if ↑3 - ↑3 = 0 then 4 else 2) * π * ↑(3 + (↑3 - ↑3).natAbs).factorial)) = √(7 / 4 / π)
  · congr 1; /-> ⊢ … / … = 7 / 4 / π -/ norm_num [Nat.factorial] <;> ring
  --> ⊢ legendreFactor (↑3 - ↑3).natAbs (x.ofLp 2) (x.ofLp 0 ^ 2 + x.ofLp 1 ^ 2 + x.ofLp 2 ^ 2) (3 - (↑3 - ↑3).natAbs) * ((if 0 ≤ ↑3 - ↑3 then 1 else -Complex.I) * (↑(x.ofLp 0) + ↑(x.ofLp 1) * Complex.I) ^ (↑3 - ↑3).natAbs).re = … + x.ofLp 2 ^ 3
  · norm_num [legendreFactor, prod_range_succ, pow_succ, -mul_eq_mul_left_iff, -mul_eq_mul_right_iff] <;> ring
lemma Y3_4 (x : Space) : Y 3 4 x = √(7/24/π)*(-3*x 0^3/2 - 3*x 0*x 1^2/2 + 6*x 0*x 2^2) := …  -- left out, as it's much like another proof
lemma Y3_5 (x : Space) : Y 3 5 x = √(7/240/π)*(15*x 0^2*x 2 - 15*x 1^2*x 2) := by
  unfold Y solidHarmonic; rw [nsq]; congr 1
  --> ⊢ √((2 * ↑3 + 1) * ↑(3 - (↑5 - ↑3).natAbs).factorial / ((if ↑5 - ↑3 = 0 then 4 else 2) * π * ↑(3 + (↑5 - ↑3).natAbs).factorial)) = √(7 / 240 / π)
  · congr 1; norm_num [Nat.factorial] <;> ring
  --> ⊢ legendreFactor (↑5 - ↑3).natAbs (x.ofLp 2) (x.ofLp 0 ^ 2 + x.ofLp 1 ^ 2 + x.ofLp 2 ^ 2) (3 - (↑5 - ↑3).natAbs) * ((if 0 ≤ ↑5 - ↑3 then 1 else -Complex.I) * (↑(x.ofLp 0) + ↑(x.ofLp 1) * Complex.I) ^ (↑5 - ↑3).natAbs).re = 15 * x.ofLp 0 ^ 2 * x.ofLp 2 - 15 * x.ofLp 1 ^ 2 * x.ofLp 2
  · norm_num [legendreFactor, prod_range_succ, pow_succ, -mul_eq_mul_left_iff, -mul_eq_mul_right_iff] <;> ring
lemma Y3_6 (x : Space) : Y 3 6 x = √(7/1440/π)*(15*x 0^3 - 45*x 0*x 1^2) := …  -- left out, as it's much like another proof
lemma add3 (x y : Space) : ∑ m ∈ range 7, Y 3 m x*Y 3 m y = 7/4*((5/2)*(x 0*y 0+x 1*y 1+x 2*y 2)^3*(‖x‖^2*‖y‖^2)^0+(-3/2)*(x 0*y 0+x 1*y 1+x 2*y 2)^1*(‖x‖^2*‖y‖^2)^1)/π := …  -- left out, as it's much like another proof
lemma Y4_0 (x : Space) : Y 4 0 x = √(1/8960/π)*(420*x 0^3*x 1 - 420*x 0*x 1^3) := …  -- left out, as it's much like another proof
lemma Y4_1 (x : Space) : Y 4 1 x = √(1/1120/π)*(315*x 0^2*x 1*x 2 - 105*x 1^3*x 2) := …  -- left out, as it's much like another proof
lemma Y4_2 (x : Space) : Y 4 2 x = √(1/80/π)*(-15*x 0^3*x 1 - 15*x 0*x 1^3 + 90*x 0*x 1*x 2^2) := by
  unfold Y solidHarmonic; rw [nsq]; congr 1
  --> ⊢ √((2 * ↑4 + 1) * ↑(4 - (↑2 - ↑4).natAbs).factorial / ((if ↑2 - ↑4 = 0 then 4 else 2) * π * ↑(4 + (↑2 - ↑4).natAbs).factorial)) = √(1 / 80 / π)
  · congr 1; /-> ⊢ … / … = 1 / 80 / π -/ norm_num [Nat.factorial] <;> ring
  --> ⊢ legendreFactor (↑2 - ↑4).natAbs (x.ofLp 2) (x.ofLp 0 ^ 2 + x.ofLp 1 ^ 2 + x.ofLp 2 ^ 2) (4 - (↑2 - ↑4).natAbs) * ((if 0 ≤ ↑2 - ↑4 then 1 else -Complex.I) * (↑(x.ofLp 0) + ↑(x.ofLp 1) * Complex.I) ^ (↑2 - ↑4).natAbs).re = … + …
  · norm_num [legendreFactor, prod_range_succ, pow_succ, -mul_eq_mul_left_iff, -mul_eq_mul_right_iff] <;> ring
lemma Y4_3 (x : Space) : Y 4 3 x = √(9/40/π)*(-15*x 0^2*x 1*x 2/2 - 15*x 1^3*x 2/2 + 10*x 1*x 2^3) := by
  unfold Y solidHarmonic; rw [nsq]; congr 1
  --> ⊢ √((2 * ↑4 + 1) * ↑(4 - (↑3 - ↑4).natAbs).factorial / ((if ↑3 - ↑4 = 0 then 4 else 2) * π * ↑(4 + (↑3 - ↑4).natAbs).factorial)) = √(9 / 40 / π)
  · congr 1; /-> ⊢ … / … = 9 / 40 / π -/ norm_num [Nat.factorial] <;> ring
  --> ⊢ legendreFactor (↑3 - ↑4).natAbs (x.ofLp 2) (x.ofLp 0 ^ 2 + x.ofLp 1 ^ 2 + x.ofLp 2 ^ 2) (4 - (↑3 - ↑4).natAbs) * ((if 0 ≤ ↑3 - ↑4 then 1 else -Complex.I) * (↑(x.ofLp 0) + ↑(x.ofLp 1) * Complex.I) ^ (↑3 - ↑4).natAbs).re = … + 10 * x.ofLp 1 * x.ofLp 2 ^ 3
  · norm_num [legendreFactor, prod_range_succ, pow_succ, -mul_eq_mul_left_iff, -mul_eq_mul_right_iff] <;> ring
lemma Y4_4 (x : Space) : Y 4 4 x = √(9/4/π)*(3*x 0^4/8 + 3*x 0^2*x 1^2/4 - 3*x 0^2*x 2^2 + 3*x 1^4/8 - 3*x 1^2*x 2^2 + x 2^4) := by
  unfold Y solidHarmonic; rw [nsq]; congr 1
  --> ⊢ √((2 * ↑4 + 1) * ↑(4 - (↑4 - ↑4).natAbs).factorial / ((if ↑4 - ↑4 = 0 then 4 else 2) * π * ↑(4 + (↑4 - ↑4).natAbs).factorial)) = √(9 / 4 / π)
  · congr 1; /-> ⊢ … / … = 9 / 4 / π -/ norm_num [Nat.factorial] <;> ring
  --> ⊢ legendreFactor (↑4 - ↑4).natAbs (x.ofLp 2) (x.ofLp 0 ^ 2 + x.ofLp 1 ^ 2 + x.ofLp 2 ^ 2) (4 - (↑4 - ↑4).natAbs) * ((if 0 ≤ ↑4 - ↑4 then 1 else -Complex.I) * (↑(x.ofLp 0) + ↑(x.ofLp 1) * Complex.I) ^ (↑4 - ↑4).natAbs).re = … + x.ofLp 2 ^ 4
  · norm_num [legendreFactor, prod_range_succ, pow_succ, -mul_eq_mul_left_iff, -mul_eq_mul_right_iff] <;> ring
lemma Y4_5 (x : Space) : Y 4 5 x = √(9/40/π)*(-15*x 0^3*x 2/2 - 15*x 0*x 1^2*x 2/2 + 10*x 0*x 2^3) := …  -- left out, as it's much like another proof
lemma Y4_6 (x : Space) : Y 4 6 x = √(1/80/π)*(-15*x 0^4/2 + 45*x 0^2*x 2^2 + 15*x 1^4/2 - 45*x 1^2*x 2^2) := …  -- left out, as it's much like another proof
lemma Y4_7 (x : Space) : Y 4 7 x = √(1/1120/π)*(105*x 0^3*x 2 - 315*x 0*x 1^2*x 2) := …  -- left out, as it's much like another proof
lemma Y4_8 (x : Space) : Y 4 8 x = √(1/8960/π)*(105*x 0^4 - 630*x 0^2*x 1^2 + 105*x 1^4) := …  -- left out, as it's much like another proof
lemma add4 (x y : Space) : ∑ m ∈ range 9, Y 4 m x*Y 4 m y = 9/4*((35/8)*(x 0*y 0+x 1*y 1+x 2*y 2)^4*(‖x‖^2*‖y‖^2)^0+(-15/4)*(x 0*y 0+x 1*y 1+x 2*y 2)^2*(‖x‖^2*‖y‖^2)^1+(3/8)*(x 0*y 0+x 1*y 1+x 2*y 2)^0*(‖x‖^2*‖y‖^2)^2)/π := by
  simp only [sum_range_succ, sum_range_zero, zero_add, nsq, Y4_0, Y4_1, Y4_2, Y4_3, Y4_4, Y4_5, Y4_6, Y4_7, Y4_8]
  simp (disch := norm_num) only [sqm, ← add_div]
  congr 1; ring
lemma Y5_0 (x : Space) : Y 5 0 x = √(11/7257600/π)*(4725*x 0^4*x 1 - 9450*x 0^2*x 1^3 + 945*x 1^5) := …  -- left out, as it's much like another proof
lemma Y5_1 (x : Space) : Y 5 1 x = √(11/725760/π)*(3780*x 0^3*x 1*x 2 - 3780*x 0*x 1^3*x 2) := by
  unfold Y solidHarmonic; rw [nsq]; congr 1
  --> ⊢ √((2 * ↑5 + 1) * ↑(5 - (↑1 - ↑5).natAbs).factorial / ((if ↑1 - ↑5 = 0 then 4 else 2) * π * ↑(5 + (↑1 - ↑5).natAbs).factorial)) = √(11 / 725760 / π)
  · congr 1; /-> ⊢ … / … = 11 / 725760 / π -/ norm_num [Nat.factorial] <;> ring
  --> ⊢ legendreFactor (↑1 - ↑5).natAbs (x.ofLp 2) (x.ofLp 0 ^ 2 + x.ofLp 1 ^ 2 + x.ofLp 2 ^ 2) (5 - (↑1 - ↑5).natAbs) * ((if 0 ≤ ↑1 - ↑5 then 1 else -Complex.I) * (↑(x.ofLp 0) + ↑(x.ofLp 1) * Complex.I) ^ (↑1 - ↑5).natAbs).re = … - …
  · norm_num [legendreFactor, prod_range_succ, pow_succ, -mul_eq_mul_left_iff, -mul_eq_mul_right_iff] <;> ring
lemma Y5_2 (x : Space) : Y 5 2 x = √(11/40320/π)*(-315*x 0^4*x 1/2 - 105*x 0^2*x 1^3 + 1260*x 0^2*x 1*x 2^2 + 105*x 1^5/2 - 420*x 1^3*x 2^2) := …  -- left out, as it's much like another proof
lemma Y5_3 (x : Space) : Y 5 3 x = √(11/1680/π)*(-105*x 0^3*x 1*x 2 - 105*x 0*x 1^3*x 2 + 210*x 0*x 1*x 2^3) := …  -- left out, as it's much like another proof
lemma Y5_4 (x : Space) : Y 5 4 x = √(11/60/π)*(15*x 0^4*x 1/8 + 15*x 0^2*x 1^3/4 - 45*x 0^2*x 1*x 2^2/2 + 15*x 1^5/8 - 45*x 1^3*x 2^2/2 + 15*x 1*x 2^4) := …  -- left out, as it's much like another proof
lemma Y5_5 (x : Space) : Y 5 5 x = √(11/4/π)*(15*x 0^4*x 2/8 + 15*x 0^2*x 1^2*x 2/4 - 5*x 0^2*x 2^3 + 15*x 1^4*x 2/8 - 5*x 1^2*x 2^3 + x 2^5) := by
  unfold Y solidHarmonic; rw [nsq]; congr 1
  --> ⊢ √((2 * ↑5 + 1) * ↑(5 - (↑5 - ↑5).natAbs).factorial / ((if ↑5 - ↑5 = 0 then 4 else 2) * π * ↑(5 + (↑5 - ↑5).natAbs).factorial)) = √(11 / 4 / π)
  · congr 1; /-> ⊢ … / … = 11 / 4 / π -/ norm_num [Nat.factorial] <;> ring
  --> ⊢ legendreFactor (↑5 - ↑5).natAbs (x.ofLp 2) (x.ofLp 0 ^ 2 + x.ofLp 1 ^ 2 + x.ofLp 2 ^ 2) (5 - (↑5 - ↑5).natAbs) * ((if 0 ≤ ↑5 - ↑5 then 1 else -Complex.I) * (↑(x.ofLp 0) + ↑(x.ofLp 1) * Complex.I) ^ (↑5 - ↑5).natAbs).re = … + x.ofLp 2 ^ 5
  · norm_num [legendreFactor, prod_range_succ, pow_succ, -mul_eq_mul_left_iff, -mul_eq_mul_right_iff] <;> ring

-- Left out here: 11 repetitive declarations (Y5_6, Y5_7, Y5_8, …, Y6_4).
lemma Y6_5 (x : Space) : Y 6 5 x = √(13/84/π)*(105*x 0^4*x 1*x 2/8 + 105*x 0^2*x 1^3*x 2/4 - 105*x 0^2*x 1*x 2^3/2 + 105*x 1^5*x 2/8 - 105*x 1^3*x 2^3/2 + 21*x 1*x 2^5) := by
  unfold Y solidHarmonic; rw [nsq]; congr 1
  --> ⊢ √((2 * ↑6 + 1) * ↑(6 - (↑5 - ↑6).natAbs).factorial / ((if ↑5 - ↑6 = 0 then 4 else 2) * π * ↑(6 + (↑5 - ↑6).natAbs).factorial)) = √(13 / 84 / π)
  · congr 1; /-> ⊢ … / … = 13 / 84 / π -/ norm_num [Nat.factorial] <;> ring
  --> ⊢ legendreFactor (↑5 - ↑6).natAbs (x.ofLp 2) (x.ofLp 0 ^ 2 + x.ofLp 1 ^ 2 + x.ofLp 2 ^ 2) (6 - (↑5 - ↑6).natAbs) * ((if 0 ≤ ↑5 - ↑6 then 1 else -Complex.I) * (↑(x.ofLp 0) + ↑(x.ofLp 1) * Complex.I) ^ (↑5 - ↑6).natAbs).re = … + 21 * x.ofLp 1 * x.ofLp 2 ^ 5
  · norm_num [legendreFactor, prod_range_succ, pow_succ, -mul_eq_mul_left_iff, -mul_eq_mul_right_iff] <;> ring

-- Left out here: 18 repetitive declarations (Y6_6, Y6_7, Y6_8, …, Y7_9).
lemma Y7_10 (x : Space) : Y 7 10 x = √(1/20160/π)*(945*x 0^7/8 - 945*x 0^5*x 1^2/8 - 4725*x 0^5*x 2^2/2 - 4725*x 0^3*x 1^4/8 + 4725*x 0^3*x 1^2*x 2^2 + 3150*x 0^3*x 2^4 - 2835*x 0*x 1^6/8 + 14175*x 0*x 1^4*x 2^2/2 - 9450*x 0*x 1^2*x 2^4) := by
  unfold Y solidHarmonic; rw [nsq]; congr 1
  --> ⊢ √((2 * ↑7 + 1) * ↑(7 - (↑10 - ↑7).natAbs).factorial / ((if ↑10 - ↑7 = 0 then 4 else 2) * π * ↑(7 + (↑10 - ↑7).natAbs).factorial)) = √(1 / 20160 / π)
  · congr 1; norm_num [Nat.factorial] <;> ring
  --> ⊢ legendreFactor (↑10 - ↑7).natAbs (x.ofLp 2) (x.ofLp 0 ^ 2 + x.ofLp 1 ^ 2 + x.ofLp 2 ^ 2) (7 - (↑10 - ↑7).natAbs) * ((if 0 ≤ ↑10 - ↑7 then 1 else -Complex.I) * (↑(x.ofLp 0) + ↑(x.ofLp 1) * Complex.I) ^ (↑10 - ↑7).natAbs).re = … - …
  · norm_num [legendreFactor, prod_range_succ, pow_succ, -mul_eq_mul_left_iff, -mul_eq_mul_right_iff] <;> ring
lemma Y7_11 (x : Space) : Y 7 11 x = √(1/887040/π)*(-10395*x 0^6*x 2/2 + 51975*x 0^4*x 1^2*x 2/2 + 17325*x 0^4*x 2^3 + 51975*x 0^2*x 1^4*x 2/2 - 103950*x 0^2*x 1^2*x 2^3 - 10395*x 1^6*x 2/2 + 17325*x 1^4*x 2^3) := …  -- left out, as it's much like another proof
lemma Y7_12 (x : Space) : Y 7 12 x = √(1/31933440/π)*(-10395*x 0^7/2 + 93555*x 0^5*x 1^2/2 + 62370*x 0^5*x 2^2 + 51975*x 0^3*x 1^4/2 - 623700*x 0^3*x 1^2*x 2^2 - 51975*x 0*x 1^6/2 + 311850*x 0*x 1^4*x 2^2) := …  -- left out, as it's much like another proof
lemma Y7_13 (x : Space) : Y 7 13 x = √(1/830269440/π)*(135135*x 0^6*x 2 - 2027025*x 0^4*x 1^2*x 2 + 2027025*x 0^2*x 1^4*x 2 - 135135*x 1^6*x 2) := …  -- left out, as it's much like another proof
lemma Y7_14 (x : Space) : Y 7 14 x = √(1/11623772160/π)*(135135*x 0^7 - 2837835*x 0^5*x 1^2 + 4729725*x 0^3*x 1^4 - 945945*x 0*x 1^6) := …  -- left out, as it's much like another proof
lemma add7 (x y : Space) : ∑ m ∈ range 15, Y 7 m x*Y 7 m y = 15/4*((429/16)*(x 0*y 0+x 1*y 1+x 2*y 2)^7*(‖x‖^2*‖y‖^2)^0+(-693/16)*(x 0*y 0+x 1*y 1+x 2*y 2)^5*(‖x‖^2*‖y‖^2)^1+(315/16)*(x 0*y 0+x 1*y 1+x 2*y 2)^3*(‖x‖^2*‖y‖^2)^2+(-35/16)*(x 0*y 0+x 1*y 1+x 2*y 2)^1*(‖x‖^2*‖y‖^2)^3)/π := …  -- left out, as it's much like another proof
def dot (x y : Space) : ℝ := x 0*y 0+x 1*y 1+x 2*y 2
lemma addY0 {l} (hl : l < 8) {x y : Space} (hx : ‖x‖ = 1) (hy : ‖y‖ = 1) : ∑ m ∈ range (2*l+1), Y l m x*Y l m y = (2*l+1)/(4*π)*LP l (dot x y) := by
  interval_cases l
  --> hl : 0 < 8  ⊢ ∑ m ∈ range (2 * 0 + 1), Y 0 m x * Y 0 m y = (2 * ↑0 + 1) / (4 * π) * LP 0 (dot x y)
  · rw [add0, hx, hy, ← dot]; simp only [LP]; push_cast; /-> ⊢ 1 / 4 * (1 * dot x y ^ 0 * (1 ^ 2 * 1 ^ 2) ^ 0) / π = (2 * 0 + 1) / (4 * π) * 1 -/ ring
  --> hl : 1 < 8  ⊢ ∑ m ∈ range (2 * 1 + 1), Y 1 m x * Y 1 m y = (2 * ↑1 + 1) / (4 * π) * LP 1 (dot x y)
  · rw [add1, hx, hy, ← dot]; simp only [LP]; push_cast; /-> ⊢ 3 / 4 * (1 * dot x y ^ 1 * (1 ^ 2 * 1 ^ 2) ^ 0) / π = (2 * 1 + 1) / (4 * π) * dot x y -/ ring
  --> hl : 2 < 8  ⊢ ∑ m ∈ range (2 * 2 + 1), Y 2 m x * Y 2 m y = (2 * ↑2 + 1) / (4 * π) * LP 2 (dot x y)
  · rw [add2, hx, hy, ← dot]; simp only [LP]; push_cast; /-> ⊢ 5 / 4 * (3 / 2 * dot x y ^ 2 * (1 ^ 2 * 1 ^ 2) ^ 0 + -1 / 2 * dot x y ^ 0 * (1 ^ 2 * 1 ^ 2) ^ 1) / π = (2 * 2 + 1) / (4 * π) * (3 * dot x y ^ 2 / 2 - 1 / 2) -/ ring
  --> hl : 3 < 8  ⊢ ∑ m ∈ range (2 * 3 + 1), Y 3 m x * Y 3 m y = (2 * ↑3 + 1) / (4 * π) * LP 3 (dot x y)
  · rw [add3, hx, hy, ← dot]; simp only [LP]; push_cast; /-> ⊢ 7 / 4 * (5 / 2 * dot x y ^ 3 * (1 ^ 2 * 1 ^ 2) ^ 0 + -3 / 2 * dot x y ^ 1 * (1 ^ 2 * 1 ^ 2) ^ 1) / π = (2 * 3 + 1) / (4 * π) * (5 * dot x y ^ 3 / 2 - 3 * dot x y / 2) -/ ring
  --> hl : 4 < 8  ⊢ ∑ m ∈ range (2 * 4 + 1), Y 4 m x * Y 4 m y = (2 * ↑4 + 1) / (4 * π) * LP 4 (dot x y)
  · rw [add4, hx, hy, ← dot]; simp only [LP]; push_cast; /-> ⊢ 9 / 4 * (35 / 8 * dot x y ^ 4 * (1 ^ 2 * 1 ^ 2) ^ 0 + -15 / 4 * dot x y ^ 2 * (1 ^ 2 * 1 ^ 2) ^ 1 + 3 / 8 * dot x y ^ 0 * (1 ^ 2 * 1 ^ 2) ^ 2) / π = (2 * 4 + 1) / (4 * π) * (35 * dot x y ^ 4 / 8 - 15 * dot x y ^ 2 / 4 + 3 / 8) -/ ring
  --> hl : 5 < 8  ⊢ ∑ m ∈ range (2 * 5 + 1), Y 5 m x * Y 5 m y = (2 * ↑5 + 1) / (4 * π) * LP 5 (dot x y)
  · rw [add5, hx, hy, ← dot]; simp only [LP]; push_cast; /-> ⊢ 11 / 4 * (63 / 8 * dot x y ^ 5 * (1 ^ 2 * 1 ^ 2) ^ 0 + -35 / 4 * dot x y ^ 3 * (1 ^ 2 * 1 ^ 2) ^ 1 + 15 / 8 * dot x y ^ 1 * (1 ^ 2 * 1 ^ 2) ^ 2) / π = (2 * 5 + 1) / (4 * π) * (63 * dot x y ^ 5 / 8 - 35 * dot x y ^ 3 / 4 + 15 * dot x y / 8) -/ ring
  --> hl : 6 < 8  ⊢ ∑ m ∈ range (2 * 6 + 1), Y 6 m x * Y 6 m y = (2 * ↑6 + 1) / (4 * π) * LP 6 (dot x y)
  · rw [add6, hx, hy, ← dot]; simp only [LP]; push_cast; /-> ⊢ 13 / 4 * (231 / 16 * dot x y ^ 6 * (1 ^ 2 * 1 ^ 2) ^ 0 + -315 / 16 * dot x y ^ 4 * (1 ^ 2 * 1 ^ 2) ^ 1 + 105 / 16 * dot x y ^ 2 * (1 ^ 2 * 1 ^ 2) ^ 2 + -5 / 16 * dot x y ^ 0 * (1 ^ 2 * 1 ^ 2) ^ 3) / π = (2 * 6 + 1) / (4 * π) * (231 * dot x y ^ 6 / 16 - 315 * dot x y ^ 4 / 16 + 105 * dot x y ^ 2 / 16 - 5 / 16) -/ ring
  --> hl : 7 < 8  ⊢ ∑ m ∈ range (2 * 7 + 1), Y 7 m x * Y 7 m y = (2 * ↑7 + 1) / (4 * π) * LP 7 (dot x y)
  · rw [add7, hx, hy, ← dot]; simp only [LP]; push_cast; /-> ⊢ 15 / 4 * (429 / 16 * dot x y ^ 7 * (1 ^ 2 * 1 ^ 2) ^ 0 + -693 / 16 * dot x y ^ 5 * (1 ^ 2 * 1 ^ 2) ^ 1 + 315 / 16 * dot x y ^ 3 * (1 ^ 2 * 1 ^ 2) ^ 2 + -35 / 16 * dot x y ^ 1 * (1 ^ 2 * 1 ^ 2) ^ 3) / π = (2 * 7 + 1) / (4 * π) * (429 * dot x y ^ 7 / 16 - 693 * dot x y ^ 5 / 16 + 315 * dot x y ^ 3 / 16 - 35 * dot x y / 16) -/ ring
lemma Y_cart {l m} (h : l < 5) (hm : m < 2*l+1) (x : Space) : Y l m x = ∑ t ∈ range (hl l m), hc l m t*(x 0^hx l m t 0*x 1^hx l m t 1*x 2^hx l m t 2) := by
  simp only [hc, mul_assoc, ← mul_sum]
  interval_cases l <;> interval_cases m
  · rw [Y0_0]; congr 1 <;> norm_num [hl, hn2, hx, sum_range_succ] <;> ring
  · rw [Y1_0]; congr 1 <;> norm_num [hl, hn2, hx, sum_range_succ] <;> ring
  · rw [Y1_1]; congr 1 <;> norm_num [hl, hn2, hx, sum_range_succ] <;> ring
  · rw [Y1_2]; congr 1 <;> norm_num [hl, hn2, hx, sum_range_succ] <;> ring
  · rw [Y2_0]; congr 1 <;> norm_num [hl, hn2, hx, sum_range_succ] <;> ring
  · rw [Y2_1]; congr 1 <;> norm_num [hl, hn2, hx, sum_range_succ] <;> ring
  … (18 more lines like those above)
  · rw [Y4_8]; congr 1 <;> norm_num [hl, hn2, hx, sum_range_succ] <;> ring
end

-- Module Ang
section
open QM Finset Real Numerics
open Classical in
noncomputable def hat (x : Space) : Space := if x = 0 then unit 0 else ‖x‖⁻¹ • x
lemma hat_norm (x) : ‖hat x‖ = 1 := by unfold hat; split_ifs with h <;> simp [unit, norm_smul, *]
lemma hat_smul (x : Space) : ‖x‖ • hat x = x := by unfold hat; split_ifs with h <;> simp [*]
@[fun_prop] lemma Y_cont (l m) : Continuous (Y l m) := continuous_solidHarmonic _ _
lemma mI {l m : ℕ} (h : m < 2*l+1) : (m:ℤ)-l ∈ Icc (-l:ℤ) l := by simp; omega
@[fun_prop] lemma int_sph {f : Space → ℝ} (h : Continuous f) : Integrable f solidAngle := integrable_solidAngle h
macro "ssplit" : tactic => `(tactic| simp (disch := (intros; apply integrable_solidAngle; fun_prop)) only [integral_finsetSum, integral_const_mul])
lemma Y_on {l m l' m'} (h : m < 2*l+1) (h' : m' < 2*l'+1) : ∫ w, Y l m w*Y l' m' w ∂solidAngle = if l = l' ∧ m = m' then 1 else 0 := by
  unfold Y; rw [solidHarmonic_orthonormal (mI h) (mI h')]; exact if_congr (by omega) rfl rfl
lemma addY {l} (hl : l < 8) {x y : Space} (hx : ‖x‖ = 1) (hy : ‖y‖ = 1) : ∑ m ∈ range (2*l+1), Y l m x*Y l m y = kap l*LP l (dot x y) := addY0 hl hx hy
lemma LP_mul {a b} (ha : a < 4) (hb : b < 5) (c : ℝ) : LP a c*LP b c = ∑ j ∈ range 8, (2*j+1)*w3 a b j*LP j c := by
  simp only [sum_range_succ, sum_range_zero]
  --> ⊢ LP a c * LP b c = 0 + (2 * ↑0 + 1) * w3 a b 0 * LP 0 c + (2 * ↑1 + 1) * w3 a b 1 * LP 1 c + (2 * ↑2 + 1) * w3 a b 2 * LP 2 c + (2 * ↑3 + 1) * w3 a b 3 * LP 3 c + (2 * ↑4 + 1) * w3 a b 4 * LP 4 c + (2 * ↑5 + 1) * w3 a b 5 * LP 5 c + (2 * ↑6 + 1) * w3 a b 6 * LP 6 c + (2 * ↑7 + 1) * w3 a b 7 * LP 7 c
  interval_cases a <;> interval_cases b <;> norm_num [w3, fct, prod_range_succ, Nat.factorial] <;> simp only [LP] <;> ring
/-- sums over channels -/
def CH (n : ℕ) (l : ℕ → ℕ) : Finset (Σ _ : ℕ, ℕ) := (range n).sigma fun i => range (2*l i+1)
lemma sum_CH (n l) (f : (Σ _ : ℕ, ℕ) → ℝ) : ∑ p ∈ CH n l, f p = ∑ i ∈ range n, ∑ m ∈ range (2*l i+1), f ⟨i,m⟩ := sum_sigma _ _ _
lemma mem_CH {n l p} : p ∈ CH n l ↔ p.1 < n ∧ p.2 < 2*l p.1+1 := by simp only [CH, mem_sigma, mem_range]
lemma sum_dl {n p} (hp : p ∈ CH n id) (f : (Σ _ : ℕ, ℕ) → ℝ) : ∑ q ∈ CH n id, (if p.1 = q.1 ∧ p.2 = q.2 then f q else 0) = f p := by
  rw [sum_eq_single_of_mem p hp]; /-> ⊢ (if p.fst = p.fst ∧ p.snd = p.snd then f p else 0) = f p -/ · simp
  --> ⊢ ∀ b ∈ CH n id, b ≠ p → (if p.fst = b.fst ∧ p.snd = b.snd then f b else 0) = 0
  intro q _ h; rw [if_neg]; rintro ⟨a, b⟩; /-> q : (_ : ℕ) × ℕ;  a✝ : q ∈ CH n id;  h : q ≠ p;  a : p.fst = q.fst;  b : p.snd = q.snd  ⊢ False -/ exact h (Sigma.ext a.symm (heq_of_eq b.symm))
noncomputable def Ga (a i b j c k : ℕ) := ∫ w, Y a i w*Y b j w*Y c k w ∂solidAngle
lemma Ga_sw (a i b j c k) : Ga a i b j c k = Ga a i c k b j := icg fun _ => by ring
lemma Ga1 {a b c k} (ha : a < 4) (hb : b < 5) (hc : c < 5) (hk : k < 2*c+1) {x : Space} (hx : ‖x‖ = 1) :
    ∑ i ∈ range (2*a+1), ∑ j ∈ range (2*b+1), Ga a i b j c k*(Y a i x*Y b j x) = cu a b c*Y c k x := by
  calc _ = ∫ w, ∑ i ∈ range (2*a+1), ∑ j ∈ range (2*b+1), (Y a i x*Y b j x)*(Y a i w*Y b j w*Y c k w) ∂solidAngle := by
        ssplit; /-> ⊢ … = ∑ x_1 ∈ range (2 * a + 1), ∑ x_2 ∈ range (2 * b + 1), Y a x_1 x * Y b x_2 x * ∫ (a_1 : Space), Y a x_1 a_1 * Y b x_2 a_1 * Y c k a_1 ∂solidAngle -/ exact scg fun _ _ => scg fun _ _ => mul_comm _ _
    _ = ∫ w, ∑ p ∈ CH 8 id, (cu a b p.1*Y p.1 p.2 x)*(Y c k w*Y p.1 p.2 w) ∂solidAngle := by
        refine solidAngle_congr fun w hw => ?_
        --> w : Space;  hw : ‖w‖ = 1
        --> ⊢ ∑ i ∈ range (2 * a + 1), ∑ j ∈ range (2 * b + 1), Y a i x * Y b j x * (Y a i w * Y b j w * Y c k w) = ∑ p ∈ CH 8 id, cu a b p.fst * Y p.fst p.snd x * (Y c k w * Y p.fst p.snd w)
        calc _ = (∑ i ∈ range (2*a+1), Y a i x*Y a i w)*(∑ j ∈ range (2*b+1), Y b j x*Y b j w)*Y c k w := by
              rw [sum_mul_sum]; simp only [sum_mul]; /-> ⊢ … = ∑ x_1 ∈ range (2 * a + 1), ∑ i ∈ range (2 * b + 1), Y a x_1 x * Y a x_1 w * (Y b i x * Y b i w) * Y c k w -/ exact scg fun _ _ => scg fun _ _ => by ring
          _ = ∑ j ∈ range 8, cu a b j*Y c k w*∑ i ∈ range (2*j+1), Y j i x*Y j i w := by
              rw [addY (by omega) hx hw, addY (by omega) hx hw, mul_mul_mul_comm, LP_mul ha hb, mul_sum, sum_mul]
              --> ⊢ ∑ i ∈ range 8, kap a * kap b * ((2 * ↑i + 1) * w3 a b i * LP i (dot x w)) * Y c k w = …
              exact scg fun j hj => by rw [addY hj hx hw]; simp only [cu, kap]; /-> j : ℕ;  hj : j < 8  ⊢ (2 * ↑a + 1) / (4 * π) * ((2 * ↑b + 1) / (4 * π)) * ((2 * ↑j + 1) * w3 a b j * LP j (dot x w)) * Y c k w = (2 * ↑a + 1) / (4 * π) * (2 * ↑b + 1) * w3 a b j * Y c k w * ((2 * ↑j + 1) / (4 * π) * LP j (dot x w)) -/ ring
          _ = _ := by simp only [sum_CH, mul_sum, id]; /-> ⊢ ∑ x_1 ∈ range 8, ∑ i ∈ range (2 * x_1 + 1), cu a b x_1 * Y c k w * (Y x_1 i x * Y x_1 i w) = ∑ x_1 ∈ range 8, ∑ x_2 ∈ range (2 * x_1 + 1), cu a b x_1 * Y x_1 x_2 x * (Y c k w * Y x_1 x_2 w) -/ exact scg fun _ _ => scg fun _ _ => by ring
    _ = _ := by
        ssplit
        --> ⊢ ∑ x_1 ∈ CH 8 id, cu a b x_1.fst * Y x_1.fst x_1.snd x * ∫ (a : Space), Y c k a * Y x_1.fst x_1.snd a ∂solidAngle = cu a b c * Y c k x
        refine Eq.trans (sum_congr rfl fun p hp => ?_) (sum_dl (n := 8) (p := ⟨c,k⟩) (mem_CH.2 ⟨by simp; omega, hk⟩) fun p => cu a b p.1*Y p.1 p.2 x)
        --> p : (_ : ℕ) × ℕ;  hp : p ∈ CH 8 id
        --> ⊢ cu a b p.fst * Y p.fst p.snd x * ∫ (a : Space), Y c k a * Y p.fst p.snd a ∂solidAngle = if ⟨c, k⟩.fst = p.fst ∧ ⟨c, k⟩.snd = p.snd then cu a b p.fst * Y p.fst p.snd x else 0
        rw [Y_on hk (l' := p.1) (mem_CH.1 hp).2]; /-> ⊢ (cu a b p.fst * Y p.fst p.snd x * if c = p.fst ∧ k = p.snd then 1 else 0) = … -/ simp
lemma Ga2 {a b c k c' k'} (ha : a < 4) (hb : b < 5) (hc : c < 5) (hk : k < 2*c+1) (hk' : k' < 2*c'+1) :
    ∑ i ∈ range (2*a+1), ∑ j ∈ range (2*b+1), Ga a i b j c k*Ga a i b j c' k' = if c = c' ∧ k = k' then cu a b c else 0 := by
  have : ∫ w, ∑ i ∈ range (2*a+1), ∑ j ∈ range (2*b+1), Ga a i b j c k*(Y a i w*Y b j w*Y c' k' w) ∂solidAngle = ∫ w, cu a b c*(Y c k w*Y c' k' w) ∂solidAngle :=
    solidAngle_congr fun w hw => by rw [← mul_assoc, ← Ga1 ha hb hc hk hw]; /-> w : Space;  hw : ‖w‖ = 1  ⊢ ∑ i ∈ range (2 * a + 1), ∑ j ∈ range (2 * b + 1), Ga a i b j c k * (Y a i w * Y b j w * Y c' k' w) = (∑ i ∈ range (2 * a + 1), ∑ j ∈ range (2 * b + 1), Ga a i b j c k * (Y a i w * Y b j w)) * Y c' k' w -/ simp only [sum_mul, mul_assoc]
  revert this; ssplit; rw [Y_on hk hk']; /-> ⊢ (∑ x ∈ range (2 * a + 1), ∑ x_1 ∈ range (2 * b + 1), Ga a x b x_1 c k * ∫ (a_1 : Space), Y a x a_1 * Y b x_1 a_1 * Y c' k' a_1 ∂solidAngle = cu a b c * if c = c' ∧ k = k' then 1 else 0) → … -/ simp [Ga]
noncomputable def TH (A : Space) (l m : ℕ) (R : ℝ → ℝ) (x : Space) := R ‖x-A‖*Y l m (hat (x-A))
lemma rapid_rad {R : ℝ → ℝ} (h : Rapid R) (A : Space) : Rapid fun x => R ‖x-A‖ := by
  refine ⟨h.measurable.comp (by fun_prop), fun n => ?_⟩
  --> n : ℕ  ⊢ ∃ C, ∀ (x : Space), (1 + ‖x‖) ^ n * |R ‖x - A‖| ≤ C
  obtain ⟨C, hC⟩ := h.decay n
  --> C : ℝ;  hC : ∀ (x : ℝ), (1 + ‖x‖) ^ n * |R x| ≤ C
  refine ⟨(1+‖A‖)^n*C, fun x => le_trans ?_ (mul_le_mul_of_nonneg_left (hC ‖x-A‖) (by positivity))⟩
  --> x : Space  ⊢ (1 + ‖x‖) ^ n * |R ‖x - A‖| ≤ (1 + ‖A‖) ^ n * ((1 + ‖‖x - A‖‖) ^ n * |R ‖x - A‖|)
  rw [← mul_assoc, ← mul_pow, norm_norm]; gcongr
  --> ⊢ 1 + ‖x‖ ≤ (1 + ‖A‖) * (1 + ‖x - A‖)
  nlinarith [norm_sub_norm_le x A, norm_nonneg A, norm_nonneg (x-A)]
@[fun_prop] lemma TH_rapid (A l m) {R} (h : Rapid R) : Rapid (TH A l m R) := by
  obtain ⟨C, hC⟩ := (isCompact_sphere (0:Space) 1).exists_bound_of_continuousOn (Y_cont l m).continuousOn
  --> C : ℝ;  hC : ∀ x ∈ Metric.sphere 0 1, ‖Y l m x‖ ≤ C
  have mh : Measurable hat := Measurable.ite (measurableSet_singleton 0) (by fun_prop) (by fun_prop)
  have : Slow fun x => Y l m (hat (x-A)) := .of_bounded (by fun_prop) C fun x => hC _ (by simp [hat_norm])
  have := rapid_rad h A
  --> this : Rapid fun x => R ‖x - A‖
  have k (f g : Space → ℝ) (_ : Rapid f) (_ : Slow g) : Rapid fun x => f x*g x := by fun_prop
  exact k _ _ ‹_› ‹_›
lemma TH_ae (A l m R) : ∀ᵐ x, TH A l m R x = timesHarmonic R l ((m:ℤ)-l) (x-A) := by
  filter_upwards [volume.ae_ne A] with x h; /-> x : Space;  h : x ≠ A -/ simp [TH, hat, sub_eq_zero, h, timesHarmonic, Y]
lemma TH_pw (A l m) {R f} (h : Rapid R) (hf : Rapid f) : ∫ x, TH A l m R x*f x = ip R (partialWave A l ((m:ℤ)-l) f) := by
  have e : (fun x => TH A l m R x*f x) =ᵐ[volume] fun x => timesHarmonic R l ((m:ℤ)-l) (x-A)*f x := by
    filter_upwards [TH_ae A l m R] with x h; /-> x : Space;  h : TH A l m R x = timesHarmonic R l (↑m - ↑l) (x - A)  ⊢ TH A l m R x * f x = timesHarmonic R l (↑m - ↑l) (x - A) * f x -/ rw [h]
  rw [integral_congr_ae e]; /-> ⊢ ∫ (a : Space), timesHarmonic R l (↑m - ↑l) (a - A) * f a = ip R (partialWave A l (↑m - ↑l) f) -/ exact integral_timesHarmonic_mul A (Integrable.congr (by fun_prop) e)
lemma TH_on (A) {l m l' m' R S} (h : m < 2*l+1) (h' : m' < 2*l'+1) (hR : Rapid R) (hS : Rapid S) :
    ∫ x, TH A l m R x*TH A l' m' S x = if l = l' ∧ m = m' then ip R S else 0 := by
  rw [TH_pw _ _ _ hR (by fun_prop)]
  --> ⊢ ip R (partialWave A l (↑m - ↑l) (TH A l' m' S)) = if l = l' ∧ m = m' then ip R S else 0
  have e : ∀ r > 0, partialWave A l ((m:ℤ)-l) (TH A l' m' S) r = S r*if l = l' ∧ m = m' then 1 else 0 := fun r hr => by
    --> r : ℝ;  hr : r > 0
    --> ⊢ partialWave A l (↑m - ↑l) (TH A l' m' S) r = S r * if l = l' ∧ m = m' then 1 else 0
    rw [← Y_on h h', ← integral_const_mul]; refine solidAngle_congr fun w hw => ?_
    --> w : Space;  hw : ‖w‖ = 1
    --> ⊢ solidHarmonic l (↑m - ↑l) w * TH A l' m' S (A + r • w) = S r * (Y l m w * Y l' m' w)
    have : w ≠ 0 := by rintro rfl; /-> hw : ‖0‖ = 1  ⊢ False -/ simp at hw
    simp [TH, hat, norm_smul, hw, abs_of_pos hr, hr.ne', this, Y]; /-> ⊢ solidHarmonic l (↑m - ↑l) w * (S r * solidHarmonic l' (↑m' - ↑l') w) = S r * (solidHarmonic l (↑m - ↑l) w * solidHarmonic l' (↑m' - ↑l') w) -/ ring
  rw [ip, I0, setIntegral_congr_fun measurableSet_Ioi fun r hr => by rw [e r hr]]
  --> ⊢ ∫ (x : ℝ) in Set.Ioi 0, x ^ 2 * (R x * (S x * if l = l' ∧ m = m' then 1 else 0)) = …
  split_ifs <;> simp [ip, I0]
lemma TH_gram (A n) (c d : (Σ _ : ℕ, ℕ) → ℝ) {R S : (Σ _ : ℕ, ℕ) → ℝ → ℝ} (hR : ∀ p, Rapid (R p)) (hS : ∀ p, Rapid (S p)) :
    ∫ x, (∑ p ∈ CH n id, c p*TH A p.1 p.2 (R p) x)*(∑ p ∈ CH n id, d p*TH A p.1 p.2 (S p) x) = ∑ p ∈ CH n id, c p*d p*ip (R p) (S p) := by
  rw [integral_sum_mul_sum _ _ _ _ (by intros; /-> i✝ : (_ : ℕ) × ℕ;  a✝¹ : i✝ ∈ CH n id;  j✝ : (_ : ℕ) × ℕ;  a✝ : j✝ ∈ CH n id  ⊢ Integrable (fun x => TH A i✝.fst i✝.snd (R i✝) x * TH A j✝.fst j✝.snd (S j✝) x) volume -/ fun_prop)]
  --> ⊢ ∑ i ∈ CH n id, ∑ j ∈ CH n id, (c i * ∫ (x : Space), TH A i.fst i.snd (R i) x * TH A j.fst j.snd (S j) x) * d j = …
  refine sum_congr rfl fun p hp => Eq.trans (sum_congr rfl fun q hq => ?_) (sum_dl hp fun q => c p*d q*ip (R p) (S q))
  --> p : (_ : ℕ) × ℕ;  hp : p ∈ CH n id;  q : (_ : ℕ) × ℕ;  hq : q ∈ CH n id
  --> ⊢ (c p * ∫ (x : Space), TH A p.fst p.snd (R p) x * TH A q.fst q.snd (S q) x) * d q = if p.fst = q.fst ∧ p.snd = q.snd then c p * d q * ip (R p) (S q) else 0
  rw [TH_on A (l := p.1) (l' := q.1) (mem_CH.1 hp).2 (mem_CH.1 hq).2 (hR _) (hS _)]; /-> ⊢ (c p * if p.fst = q.fst ∧ p.snd = q.snd then ip (R p) (S q) else 0) * d q = … -/ split_ifs <;> ring
lemma TH_sum {ι} (s : Finset ι) (c : ι → ℝ) (R : ι → ℝ → ℝ) (A l m x) : TH A l m (fun r => ∑ i ∈ s, c i*R i r) x = ∑ i ∈ s, c i*TH A l m (R i) x := by
  simp only [TH, sum_mul, mul_assoc]
lemma Y_hat {l m} (h : m < 2*l+1) (x : Space) : Y l m x = ‖x‖^l*Y l m (hat x) := by
  unfold Y; /-> ⊢ solidHarmonic l (↑m - ↑l) x = ‖x‖ ^ l * solidHarmonic l (↑m - ↑l) (hat x) -/ rw [← solidHarmonic_smul (mI h), hat_smul]
end

-- Module Chan
def Chan.Facts : Prop :=
  (((Numerics.«bm» (0 : ℕ)) = (0 : ℝ)) ∧ (((Numerics.«bm» ((Numerics.«bN») + (1 : ℕ))) = (0 : ℝ)) ∧ (((0 : ℕ) < (Numerics.«bN»)) ∧ (((0 : ℝ) < (Numerics.«kapp»)) ∧ (∀ «i» : ℕ, «i» < (Numerics.«bN») → (((0 : ℝ) ≤ (Numerics.«bm» «i»)) ∧ ((Numerics.«bm» «i») < (Numerics.«bm» … (the rest restates the numerics in Lean)
section
open QM Finset Real Numerics
lemma ub_nn (s t) : 0 ≤ ub s t := by unfold ub; split_ifs; rfl; /-> h✝ : ¬t = 0  ⊢ 0 ≤ max (ub0 s t) (1 / 1024) -/ exact le_max_of_le_right (by norm_num)
lemma ex_pos (s l b) : 0 < ex s l b := lt_max_of_lt_right (by norm_num)
lemma eu_pos (s l b t) : 0 < ex s l b+ub s t := by linarith [ex_pos s l b, ub_nn s t]
noncomputable def GS (s : ℕ) (c : ℕ → ℝ) (r : ℝ) := ∑ t ∈ range (nt s+1), c t*exp (-ub s t*r^2)
lemma GS_bd (s c r) : |GS s c r| ≤ ∑ t ∈ range (nt s+1), |c t| := (abs_sum_le_sum_abs _ _).trans (sle fun t _ => by
  --> ⊢ |c t * rexp (-ub s t * r ^ 2)| ≤ |c t|
  rw [abs_mul, abs_exp]; /-> ⊢ |c t| * rexp (-ub s t * r ^ 2) ≤ |c t| -/ exact mul_le_of_le_one_right (abs_nonneg _) (exp_le_one_iff.2 (by nlinarith [ub_nn s t, sq_nonneg r])))
@[fun_prop] lemma GS_cont (s c) : Continuous (GS s c) := by unfold GS; /-> ⊢ Continuous fun r => ∑ t ∈ range (nt s + 1), c t * rexp (-ub s t * r ^ 2) -/ fun_prop
@[fun_prop] lemma GS_slow (s c) : Slow (GS s c) := .of_bounded (by fun_prop) _ (GS_bd s c)
lemma GS_one (s r) (k : ℝ) : GS s (fun t => k*if t = 0 then 1 else 0) r = k := by simp [GS, ub]
lemma GS_v (s l r) : GS s (opv s l 0) r = kA-wl s l*GS s (uc s) r := by
  rw [← GS_one s r kA]; simp only [GS, mul_sum, ← sum_sub_distrib]; /-> ⊢ ∑ t ∈ range (nt s + 1), opv s l 0 t * rexp (-ub s t * r ^ 2) = ∑ x ∈ range (nt s + 1), ((kA * if x = 0 then 1 else 0) * rexp (-ub s x * r ^ 2) - wl s l * (uc s x * rexp (-ub s x * r ^ 2))) -/ exact scg fun _ _ => by rw [opv, if_pos rfl]; push_cast; /-> x✝ : x✝¹ < nt s + 1  ⊢ ((kA * if x✝¹ = 0 then 1 else 0) - wl s l * uc s x✝¹) * rexp (-ub s x✝¹ * r ^ 2) = (kA * if x✝¹ = 0 then 1 else 0) * rexp (-ub s x✝¹ * r ^ 2) - wl s l * (uc s x✝¹ * rexp (-ub s x✝¹ * r ^ 2)) -/ ring
noncomputable def bf (s l b : ℕ) := pr l (ex s l b)
@[fun_prop] lemma bf_trial (s l b) : Trial (bf s l b) := pr_trial _ (ex_pos ..)
noncomputable def lf (s l b : ℕ) (r : ℝ) := (kapp+ex s l b*(2*l+3)-2*ex s l b^2*r^2)*bf s l b r
@[fun_prop] lemma lf_rapid (s l b) : Rapid (lf s l b) := by unfold lf; /-> ⊢ Rapid fun r => (kapp + ex s l b * (2 * ↑l + 3) - 2 * ex s l b ^ 2 * r ^ 2) * bf s l b r -/ fun_prop
noncomputable def ps (s l y k : ℕ) (r : ℝ) := ∑ b ∈ range (nB s l), pc s l y k b*bf s l b r
@[fun_prop] lemma ps_rapid (s l y k) : Rapid (ps s l y k) := by unfold ps; /-> ⊢ Rapid fun r => ∑ b ∈ range (nB s l), pc s l y k b * bf s l b r -/ fun_prop
noncomputable def ft (s l y k : ℕ) (r : ℝ) := ∑ b ∈ range (nB s l), pf s l y k b*lf s l b r
@[fun_prop] lemma ft_rapid (s l y k) : Rapid (ft s l y k) := by unfold ft; /-> ⊢ Rapid fun r => ∑ b ∈ range (nB s l), pf s l y k b * lf s l b r -/ fun_prop
namespace Ch
noncomputable def q (s l b t n : ℕ) := pr (l+n) (ex s l b+ub s t)
@[fun_prop] lemma q_rapid (s l b t n) : Rapid (q s l b t n) := pr_rapid _ (eu_pos ..)
noncomputable def op (s l y b : ℕ) (r : ℝ) := ∑ t ∈ range (nt s+1), (opa s l y b t*q s l b t 2 r+opb s l y b t*q s l b t 4 r)
@[fun_prop] lemma op_rapid (s l y b) : Rapid (op s l y b) := by unfold op; /-> ⊢ Rapid fun r => ∑ t ∈ range (nt s + 1), (opa s l y b t * q s l b t 2 r + opb s l y b t * q s l b t 4 r) -/ fun_prop
noncomputable def J (f g : ℝ → ℝ) := I0 fun r => f r*g r
lemma J_comm (f g) : J f g = J g f := I0_cg fun _ => mul_comm _ _
lemma J_op (s l y b) {f} (h : Rapid f) : J (op s l y b) f = ∑ t ∈ range (nt s+1), (opa s l y b t*J (q s l b t 2) f+opb s l y b t*J (q s l b t 4) f) := by
  simp only [J, op, sum_mul, add_mul, mul_assoc]; /-> ⊢ (I0 fun r => ∑ x ∈ range (nt s + 1), (opa s l y b x * (q s l b x 2 r * f r) + opb s l y b x * (q s l b x 4 r * f r))) = ∑ t ∈ range (nt s + 1), ((opa s l y b t * I0 fun r => q s l b t 2 r * f r) + opb s l y b t * I0 fun r => q s l b t 4 r * f r) -/ rsplit
lemma J1 (s l y b n) {a} (h : 0 < a) : J (op s l y b) (pr n a) = op1 s l y b n a := by
  rw [J_op _ _ _ _ (pr_rapid n h)]; refine scg fun t _ => ?_
  --> t : ℕ;  x✝ : t < nt s + 1
  --> ⊢ opa s l y b t * J (q s l b t 2) (pr n a) + opb s l y b t * J (q s l b t 4) (pr n a) = opa s l y b t * mom (l + 2 + n) (ex s l b + ub s t + a) + opb s l y b t * mom (l + 4 + n) (ex s l b + ub s t + a)
  simp only [J, q, pr_mul, mom_eq _ (add_pos (eu_pos s l b t) h)]
lemma J2 {s l y z b c} (hb : b < nB s l) (hc : c < nB s l) (h : z = y ∨ z = 2) : J (op s l y b) (op s l z c) = op2 s l y z b c := by
  rw [op2, if_pos ⟨hb, hc, h⟩, J_op _ _ _ _ (op_rapid ..)]; refine scg fun t _ => ?_
  --> t : ℕ;  x✝ : t < nt s + 1
  --> ⊢ opa s l y b t * J (q s l b t 2) (op s l z c) + opb s l y b t * J (q s l b t 4) (op s l z c) = opa s l y b t * op1 s l z c (l + 2) (ex s l b + ub s t) + opb s l y b t * op1 s l z c (l + 4) (ex s l b + ub s t)
  simp only [J_comm _ (op s l z c), q, J1 _ _ _ _ _ (eu_pos s l b t)]
lemma J_sum (n) (c : ℕ → ℝ) {f : ℕ → ℝ → ℝ} {g} (hf : ∀ i, Rapid (f i)) (hg : Rapid g) : J (fun r => ∑ i ∈ range n, c i*f i r) g = ∑ i ∈ range n, c i*J (f i) g := by
  simp only [J, sum_mul, mul_assoc]; /-> ⊢ (I0 fun r => ∑ x ∈ range n, c x * (f x r * g r)) = ∑ i ∈ range n, c i * I0 fun r => f i r * g r -/ rsplit
noncomputable def Op (s l y : ℕ) (c : ℕ → ℝ) (r : ℝ) := ∑ b ∈ range (nB s l), c b*op s l y b r
@[fun_prop] lemma Op_rapid (s l y c) : Rapid (Op s l y c) := by unfold Op; /-> ⊢ Rapid fun r => ∑ b ∈ range (nB s l), c b * op s l y b r -/ fun_prop
lemma JO (s l y c) (d : ℕ → ℝ) {f : ℕ → ℝ → ℝ} (hf : ∀ i, Rapid (f i)) {M : ℕ → ℕ → ℝ} (h : ∀ a < nB s l, ∀ b < nB s l, J (op s l y a) (f b) = M a b) :
    J (Op s l y c) (fun r => ∑ b ∈ range (nB s l), d b*f b r) = ∑ a ∈ range (nB s l), c a*∑ b ∈ range (nB s l), d b*M a b := by
  unfold Op; rw [J_sum _ _ (op_rapid s l y) (by fun_prop)]; refine scg fun a ha => ?_
  --> a : ℕ;  ha : a < nB s l
  --> ⊢ (c a * J (op s l y a) fun r => ∑ b ∈ range (nB s l), d b * f b r) = c a * ∑ b ∈ range (nB s l), d b * M a b
  rw [J_comm, J_sum _ _ hf (op_rapid ..)]; congr 1; /-> ⊢ ∑ i ∈ range (nB s l), d i * J (f i) (op s l y a) = ∑ b ∈ range (nB s l), d b * M a b -/ exact scg fun b hb => by rw [J_comm, h a ha b hb]
lemma pG_eq (s l y k j) : J (Op s l y (pc s l y k)) (ps s l y j) = pG s l y k j := JO _ _ _ _ _ (fun b => (bf_trial s l b).rapid) fun _ _ _ _ => J1 _ _ _ _ _ (ex_pos ..)
lemma Op1 (s l k g) : J (Op s l 1 (pc s l 1 k)) g = ip (fun r => GS s (uc s) r*ps s l 1 k r) g := I0_cg fun r => by
  --> ⊢ Op s l 1 (pc s l 1 k) r * g r = r ^ 2 * ((fun r => GS s (uc s) r * ps s l 1 k r) r * g r)
  simp only [Op, ps, mul_sum, sum_mul]; refine scg fun b _ => ?_
  --> b : ℕ;  x✝ : b < nB s l
  --> ⊢ pc s l 1 k b * op s l 1 b r * g r = r ^ 2 * (GS s (uc s) r * (pc s l 1 k b * bf s l b r) * g r)
  simp only [op, GS, mul_sum, sum_mul]; refine scg fun t _ => ?_
  --> t : ℕ;  x✝ : t < nt s + 1
  --> ⊢ pc s l 1 k b * (opa s l 1 b t * q s l b t 2 r + opb s l 1 b t * q s l b t 4 r) * g r = r ^ 2 * (uc s t * rexp (-ub s t * r ^ 2) * (pc s l 1 k b * bf s l b r) * g r)
  simp [opa, opb, opk, opv, q, bf, pr, add_mul, exp_add]; /-> ⊢ pc s l 1 k b * (uc s t * (r ^ (l + 2) * (rexp (-(ub s t * r ^ 2)) * rexp (-(ex s l b * r ^ 2))))) * g r = r ^ 2 * (uc s t * rexp (-(ub s t * r ^ 2)) * (pc s l 1 k b * (r ^ l * rexp (-(ex s l b * r ^ 2)))) * g r) -/ ring
lemma Op2 (s l y k g) : J (Op s l 2 (pf s l y k)) g = ip (ft s l y k) g := I0_cg fun r => by
  --> ⊢ Op s l 2 (pf s l y k) r * g r = r ^ 2 * (ft s l y k r * g r)
  simp only [Op, ft, mul_sum, sum_mul]; refine scg fun b _ => ?_
  --> b : ℕ;  x✝ : b < nB s l
  --> ⊢ pf s l y k b * op s l 2 b r * g r = r ^ 2 * (pf s l y k b * lf s l b r * g r)
  simp [op, sum_range_succ', opa, opb, opk, opv, q, lf, bf, pr, ub]; /-> ⊢ pf s l y k b * ((ex s l b * (2 * ↑l + 3) + kapp) * (r ^ (l + 2) * rexp (-(ex s l b * r ^ 2))) + -(2 * ex s l b * ex s l b * (r ^ (l + 4) * rexp (-(ex s l b * r ^ 2))))) * g r = r ^ 2 * (pf s l y k b * ((kapp + ex s l b * (2 * ↑l + 3) - 2 * ex s l b ^ 2 * r ^ 2) * (r ^ l * rexp (-(ex s l b * r ^ 2)))) * g r) -/ ring
lemma res_le (s l y k) {g} (hg : Rapid g) : J (Op s l y (pc s l y k)) g^2 ≤ 3/2*(res s l y k*J g g)+3*ip (ft s l y k) g^2 := by
  have e : res s l y k = J (Op s l y (pc s l y k)) (Op s l y (pc s l y k))-2*J (Op s l y (pc s l y k)) (Op s l 2 (pf s l y k))+J (Op s l 2 (pf s l y k)) (Op s l 2 (pf s l y k)) := by
    have (y z c d) (h : z = y ∨ z = 2) : J (Op s l y c) (Op s l z d) = _ := JO s l y c d (op_rapid s l z) fun a ha b hb => J2 ha hb h
    --> this : ∀ (y z : ℕ) (c d : ℕ → ℝ), z = y ∨ z = 2 → J (Op s l y c) (Op s l z d) = ∑ a ∈ range (nB s l), c a * ∑ b ∈ range (nB s l), d b * op2 s l y z a b
    simp [this, res]
  rw [e, ← Op2]
  --> ⊢ J (Op s l y (pc s l y k)) g ^ 2 ≤ 3 / 2 * ((J (Op s l y (pc s l y k)) (Op s l y (pc s l y k)) - 2 * J (Op s l y (pc s l y k)) (Op s l 2 (pf s l y k)) + J (Op s l 2 (pf s l y k)) (Op s l 2 (pf s l y k))) * J g g) + 3 * J (Op s l 2 (pf s l y k)) g ^ 2
  have ha := Op_rapid s l y (pc s l y k); have hb := Op_rapid s l 2 (pf s l y k)
  --> ha : Rapid (Op s l y (pc s l y k));  hb : Rapid (Op s l 2 (pf s l y k))
  generalize Op s l y (pc s l y k) = a at *; generalize Op s l 2 (pf s l y k) = b at *
  --> a : ℝ → ℝ;  ha : Rapid a;  b : ℝ → ℝ;  hb : Rapid b;  e : res s l y k = J a a - 2 * J a b + J b b
  --> ⊢ J a g ^ 2 ≤ 3 / 2 * ((J a a - 2 * J a b + J b b) * J g g) + 3 * J b g ^ 2
  have c : I0 (fun r => (a r-b r)*g r)^2 ≤ I0 (fun r => (a r-b r)^2)*I0 (fun r => g r^2) := cauchy_schwarz ((ha.memLp.sub hb.memLp).restrict _) (hg.memLp.restrict _)
  simp only [sq (_ - _), sq (g _), sub_mul, mul_sub, mul_comm (b _) (a _)] at c; rsplit at c
  --> c : ((I0 fun r => a r * g r) - I0 fun r => b r * g r) ^ 2 ≤ (((I0 fun r => a r * a r) - I0 fun r => a r * b r) - ((I0 fun r => a r * b r) - I0 fun r => b r * b r)) * I0 fun r => g r * g r
  unfold J; /-> ⊢ (I0 fun r => a r * g r) ^ 2 ≤ 3 / 2 * ((((I0 fun r => a r * a r) - 2 * I0 fun r => a r * b r) + I0 fun r => b r * b r) * I0 fun r => g r * g r) + 3 * (I0 fun r => b r * g r) ^ 2 -/ linarith [sq_nonneg (I0 (fun r => a r*g r)-3*I0 fun r => b r*g r)]
def Dm (g : ℝ → ℝ) := Trial g ∧ ContDiff ℝ 1 g
lemma Dm.rd {g} (h : Dm g) : Rapid (deriv g) := by have := h.1; show Rapid (pd 1 g); /-> this : Trial g -/ fun_prop
lemma Dm.hd {g} (h : Dm g) (r) : HasDerivAt g (deriv g r) r := (h.2.differentiable one_ne_zero r).hasDerivAt
lemma Dsub : IsSubspace Dm := ⟨⟨by simpa using! (show Trial fun r => 0*bf 0 0 0 r by fun_prop), contDiff_const⟩, fun t f g ⟨a, b⟩ ⟨c, d⟩ => show Dm fun r => t*f r+g r from ⟨by fun_prop, by fun_prop⟩⟩
lemma Dbf (s l b) : Dm (bf s l b) := ⟨bf_trial .., by unfold bf pr; /-> ⊢ ContDiff ℝ 1 fun r => r ^ l * rexp (-ex s l b * r ^ 2) -/ fun_prop⟩
lemma Dps (s l y k) : Dm (ps s l y k) := ⟨by unfold ps; fun_prop, by unfold ps bf pr; /-> ⊢ ContDiff ℝ 1 fun r => ∑ b ∈ range (nB s l), pc s l y k b * (r ^ l * rexp (-ex s l b * r ^ 2)) -/ fun_prop⟩
lemma ftc {f f' : ℝ → ℝ} (d : ∀ r, HasDerivAt f (f' r) r) (h : Rapid f) (h' : Rapid f') (z : f 0 = 0) : I0 f' = 0 := by
  rw [I0, integral_Ioi_of_hasDerivAt_of_tendsto' (fun r _ => d r) h'.integrable.integrableOn (tendsto_zero_of_hasDerivAt_of_integrableOn_Ioi (a := 0) (fun r _ => d r) h'.integrable.integrableOn h.integrable.integrableOn), z, sub_zero]
noncomputable def Qi (s l : ℕ) (f g : ℝ → ℝ) (r : ℝ) := GS s (oc s) r*((r^2*(deriv f r*deriv g r)+l*(l+1)*(f r*g r))/2)+r^2*GS s (opv s l 0) r*(f r*g r)
lemma Qi_rapid (s l) {f g} (hf : Dm f) (hg : Dm g) : Rapid (Qi s l f g) := by
  have := hf.1; have := hg.1; have := hf.rd; have := hg.rd; unfold Qi; generalize deriv f = a at *; generalize deriv g = b at *; /-> this✝² : Trial f;  this✝¹ : Trial g;  a : ℝ → ℝ;  this✝ : Rapid a;  b : ℝ → ℝ;  this : Rapid b  ⊢ Rapid fun r => GS s (oc s) r * ((r ^ 2 * (a r * b r) + ↑l * (↑l + 1) * (f r * g r)) / 2) + r ^ 2 * GS s (opv s l 0) r * (f r * g r) -/ fun_prop
noncomputable def Q (s l : ℕ) (f g : ℝ → ℝ) := I0 (Qi s l f g)
lemma Qform (s l) : IsForm Dm (Q s l) := ⟨Dsub, fun f g _ _ => I0_cg fun r => by unfold Qi; ring, fun u hu t f g hf hg => by
  --> ⊢ Q s l u (t • f + g) = t * Q s l u f + Q s l u g
  have := Qi_rapid s l hu hf
  --> this : Rapid (Qi s l u f)
  unfold Q; rw [← I0_mul, ← I0_add (by fun_prop) (Qi_rapid s l hu hg)]; refine I0_cg fun r => ?_
  --> r : ℝ  ⊢ Qi s l u (t • f + g) r = t * Qi s l u f r + Qi s l u g r
  unfold Qi; rw [(((hf.hd r).const_smul t).add (hg.hd r)).deriv]; simp; ring⟩
lemma pr_d (n a r) : HasDerivAt (pr n a) ((n*r^(n-1)-2*a*r^(n+1))*exp (-a*r^2)) r :=
  ((hasDerivAt_pow n r).fun_mul ((hasDerivAt_pow 2 r).const_mul (-a)).exp).congr_deriv (by simp; ring)
lemma Qbf (s l b) {g} (hg : Dm g) : Q s l (bf s l b) g = J (op s l 0 b) g := by
  have := hg.1; have R := Qi_rapid s l (Dbf s l b) hg
  --> this : Trial g;  R : Rapid (Qi s l (bf s l b) g)
  rw [← sub_eq_zero, Q, J, ← I0_sub R (by fun_prop)]
  --> ⊢ (I0 fun r => Qi s l (bf s l b) g r - op s l 0 b r * g r) = 0
  refine ftc (f := fun r => ∑ t ∈ range (nt s+1), oc s t*((l/2*q s l b t 1 r-ex s l b*q s l b t 3 r)*g r)) (fun r => ?_) (by fun_prop) (by fun_prop) (by simp [q, pr])
  --> r : ℝ
  --> ⊢ HasDerivAt (fun r => ∑ t ∈ range (nt s + 1), oc s t * ((↑l / 2 * q s l b t 1 r - ex s l b * q s l b t 3 r) * g r)) (Qi s l (bf s l b) g r - op s l 0 b r * g r) r
  refine (HasDerivAt.fun_sum fun t _ => ((((pr_d _ _ r).const_mul _).fun_sub ((pr_d _ _ r).const_mul _)).fun_mul (hg.hd r)).const_mul _).congr_deriv ?_
  simp only [Qi, GS, op, mul_sum, sum_mul, ← sum_add_distrib, ← sum_sub_distrib]; refine scg fun t _ => ?_
  --> t : ℕ;  x✝ : t < nt s + 1  ⊢ (long)
  simp only [bf, (pr_d _ _ r).deriv]; simp only [opa, opb, opk, if_true, q, pr, neg_add, add_mul, exp_add]
  cases l <;> simp <;> ring
lemma Qps (s l k) {g} (hg : Dm g) : Q s l (ps s l 0 k) g = J (Op s l 0 (pc s l 0 k)) g := by
  unfold Op; rw [J_sum _ _ (op_rapid s l 0) hg.1.rapid]; simp only [← Qbf _ _ _ hg, Q, ← I0_mul]
  --> ⊢ I0 (Qi s l (ps s l 0 k) g) = ∑ x ∈ range (nB s l), I0 fun r => pc s l 0 k x * Qi s l (bf s l x) g r
  rw [← I0_sum _ fun b => by have := Qi_rapid s l (Dbf s l b) hg; fun_prop]; refine I0_cg fun r => ?_
  --> r : ℝ  ⊢ Qi s l (ps s l 0 k) g r = ∑ i ∈ range (nB s l), pc s l 0 k i * Qi s l (bf s l i) g r
  have d : HasDerivAt (ps s l 0 k) _ r := HasDerivAt.fun_sum fun b _ => ((Dbf s l b).hd r).const_mul (pc s l 0 k b)
  --> d : HasDerivAt (ps s l 0 k) (∑ i ∈ range (nB s l), pc s l 0 k i * deriv (bf s l i) r) r
  simp only [Qi, d.deriv]; simp only [ps, sum_mul, mul_sum, ← sum_add_distrib, sum_div]; /-> ⊢ ∑ x ∈ range (nB s l), (GS s (oc s) r * ((r ^ 2 * (pc s l 0 k x * deriv (bf s l x) r * deriv g r) + ↑l * (↑l + 1) * (pc s l 0 k x * bf s l x r * g r)) / 2) + r ^ 2 * GS s (opv s l 0) r * (pc s l 0 k x * bf s l x r * g r)) = ∑ i ∈ range (nB s l), pc s l 0 k i * (GS s (oc s) r * ((r ^ 2 * (deriv (bf s l i) r * deriv g r) + ↑l * (↑l + 1) * (bf s l i r * g r)) / 2) + r ^ 2 * GS s (opv s l 0) r * (bf s l i r * g r)) -/ exact scg fun _ _ => by ring
lemma ulo_le (s e) {r R x : ℝ} (h0 : 0 ≤ r) (hx : 0 < x) (a : r ≤ x) (b : r < R → x ≤ R) : ulo s e r R ≤ e*GS s (uc s) x := by
  simp only [GS, mul_sum, ← mul_assoc]
  --> ⊢ ulo s e r R ≤ ∑ x_1 ∈ range (nt s + 1), e * uc s x_1 * rexp (-ub s x_1 * x ^ 2)
  exact (Minorant.sum (r₀ := 0) (n := 3) (J := nt s+1) fun t _ => minorant_gaussian (e*uc s t) (ub_nn s t)).le_on_cell le_rfl h0 hx a b
variable (h : Chan.Facts) {s l : ℕ} (hs : s < 3) (hl : l < 6)
include h
lemma bm_pos : 0 < bm bN := by
  obtain ⟨-, -, p, -, k⟩ := h.1
  --> p : 0 < bN;  k : ∀ i < bN, 0 ≤ bm i ∧ bm i < bm (i + 1)
  have := k (bN-1) (by omega); rw [Nat.sub_add_cancel p] at this; /-> this : 0 ≤ bm (bN - 1) ∧ bm (bN - 1) < bm bN -/ linarith
include hs
lemma om_nn (r) : 0 ≤ GS s (oc s) r := sum_nonneg fun t ht => mul_nonneg ((h.2.1 s hs).2.2.2.1 t (mem_range.1 ht)) (exp_pos _).le
lemma U_nn {r : ℝ} (hr : 0 < r) : 0 ≤ GS s (uc s) r := by
  obtain ⟨z, -, p, -, k⟩ := h.1; obtain ⟨-, -, u, -, v⟩ := h.2.1 s hs
  --> z : bm 0 = 0;  p : 0 < bN;  k : ∀ i < bN, 0 ≤ bm i ∧ bm i < bm (i + 1);  u : 0 ≤ upos s
  --> v : ∀ i < bN, 0 < olo s i ∧ 0 ≤ ulo s 1 (bm i) (bm (i + 1))
  rcases le_total r (bm bN) with e | e
  --> e : r ≤ bm bN
  · obtain ⟨i, hi, a, b⟩ := exists_mesh_cell bm p ⟨z.trans_le hr.le, e⟩
    --> i : ℕ;  hi : i < bN;  a : bm i ≤ r;  b : r ≤ bm (i + 1)
    linarith [(v i hi).2, ulo_le s 1 (k i hi).1 hr a fun _ => b]
  --> e : bm bN ≤ r
  · refine u.trans ?_; rw [GS, sum_range_succ', upos, add_comm]; refine add_le_add (sle fun t _ => ?_) (by simp [ub])
    --> t : ℕ;  x✝ : t < nt s
    --> ⊢ min 0 (uc s (t + 1)) * rexp (-ub s (t + 1) * bm bN ^ 2) ≤ uc s (t + 1) * rexp (-ub s (t + 1) * r ^ 2)
    have := ub_nn s (t+1); have := bm_pos h
    --> this✝ : 0 ≤ ub s (t + 1);  this : 0 < bm bN
    exact (mul_le_mul_of_nonpos_left (by simp only [neg_mul]; gcongr) (min_le_left _ _)).trans (mul_le_mul_of_nonneg_right (min_le_right _ _) (exp_pos _).le)
include hl
lemma vlo_le {i x} (h0 : 0 ≤ bm i) (hx : 0 < x) (a : bm i ≤ x) (b : bm i < bm (i+1) → x ≤ bm (i+1)) : vlo s l i ≤ GS s (opv s l 0) x := by
  have := (h.2.1 s hs).1
  --> this : 0 < sS s
  have : 0 ≤ wl s l := le_trans (by positivity) (h.2.2.1 s hs l hl).1
  rw [GS_v, vlo, uhi]; gcongr; /-> ⊢ GS s (uc s) x ≤ -ulo s (-1) (bm i) (bm (i + 1)) -/ linarith [ulo_le s (-1) h0 hx a b]
lemma bcell {g i} (hg : Dm g) (hi : i < bN) : bm (i+1)*sR s l i*g (bm (i+1))^2-bm i*sL s l i*g (bm i)^2 ≤ ∫ r in bm i..bm (i+1), Qi s l g g r := by
  obtain ⟨p, lt⟩ := h.1.2.2.2.2 i hi
  --> p : 0 ≤ bm i;  lt : bm i < bm (i + 1)
  have e : sR s l i = sL s l i+slp s l i*(bm (i+1)-bm i) := by rw [slp, div_mul_cancel₀ _ (sub_pos.2 lt).ne']; /-> ⊢ sR s l i = sL s l i + (sR s l i - sL s l i) -/ ring
  have d r := ((hasDerivAt_id' r).fun_mul ((((hasDerivAt_id' r).sub_const (bm i)).const_mul (slp s l i)).const_add (sL s l i))).fun_mul ((hg.hd r).fun_pow 2)
  --> d : ∀ (r : ℝ), HasDerivAt (fun i_1 => i_1 * (sL s l i + slp s l i * (i_1 - bm i)) * g i_1 ^ 2) ((1 * (sL s l i + slp s l i * (r - bm i)) + r * (slp s l i * 1)) * g r ^ 2 + r * (sL s l i + slp s l i * (r - bm i)) * (↑2 * g r ^ (2 - 1) * deriv g r)) r
  refine le_trans (by simp [e]) (intervalIntegral.sub_le_integral_of_hasDeriv_right_of_le lt.le (fun r _ => (d r).continuousAt.continuousWithinAt) (fun r _ => (d r).hasDerivWithinAt) (Qi_rapid s l hg hg).integrable.integrableOn ?_)
  --> ⊢ ∀ x ∈ Set.Ioo (bm i) (bm (i + 1)), (1 * (sL s l i + slp s l i * (x - bm i)) + x * (slp s l i * 1)) * g x ^ 2 + x * (sL s l i + slp s l i * (x - bm i)) * (↑2 * g x ^ (2 - 1) * deriv g x) ≤ Qi s l g g x
  rintro r ⟨a, b⟩
  --> r : ℝ;  a : bm i < r;  b : r < bm (i + 1)
  --> ⊢ (1 * (sL s l i + slp s l i * (r - bm i)) + r * (slp s l i * 1)) * g r ^ 2 + r * (sL s l i + slp s l i * (r - bm i)) * (↑2 * g r ^ (2 - 1) * deriv g r) ≤ Qi s l g g r
  have r0 := p.trans_lt a
  --> r0 : 0 < r
  have v := vlo_le h hs hl p r0 a.le fun _ => b.le
  --> v : vlo s l i ≤ GS s (opv s l 0) r
  obtain ⟨-, -, -, o, o'⟩ := h.2.1 s hs
  --> o : ∀ t < nt s + 1, 0 ≤ oc s t;  o' : ∀ i < bN, 0 < olo s i ∧ 0 ≤ ulo s 1 (bm i) (bm (i + 1))
  have op := (o' i hi).1
  --> op : 0 < olo s i
  have w : olo s i ≤ GS s (oc s) r := sle fun t ht => by have := o t ht; have := ub_nn s t; simp only [neg_mul]; /-> t : ℕ;  ht : t < nt s + 1;  this✝ : 0 ≤ oc s t;  this : 0 ≤ ub s t  ⊢ oc s t * rexp (-(ub s t * bm (i + 1) ^ 2)) ≤ oc s t * rexp (-(ub s t * r ^ 2)) -/ gcongr
  have H := (h.2.2.2.1 s hs l hl i hi).1
  --> H : max (sL s l i) (sR s l i) + max (bm i * slp s l i) (bm (i + 1) * slp s l i) + 2 * max |sL s l i| |sR s l i| ^ 2 / olo s i ≤ olo s i * (↑l * (↑l + 1)) / 2 + min (bm i ^ 2 * vlo s l i) (bm (i + 1) ^ 2 * vlo s l i)
  have m {a b x : ℝ} (c : ℝ) (h1 : a ≤ x) (h2 : x ≤ b) : (a*c ≤ x*c ∧ x*c ≤ b*c) ∨ (b*c ≤ x*c ∧ x*c ≤ a*c) := (le_total 0 c).imp (fun k => ⟨by gcongr, by gcongr⟩) fun k => ⟨mul_le_mul_of_nonpos_right h2 k, mul_le_mul_of_nonpos_right h1 k⟩
  generalize hσ : sL s l i+slp s l i*(r-bm i) = σ
  --> σ : ℝ;  hσ : sL s l i + slp s l i * (r - bm i) = σ
  --> ⊢ (1 * σ + r * (slp s l i * 1)) * g r ^ 2 + r * σ * (↑2 * g r ^ (2 - 1) * deriv g r) ≤ Qi s l g g r
  have m1 := m (slp s l i) a.le b.le
  --> m1 : bm i * slp s l i ≤ r * slp s l i ∧ r * slp s l i ≤ bm (i + 1) * slp s l i ∨ bm (i + 1) * slp s l i ≤ r * slp s l i ∧ r * slp s l i ≤ bm i * slp s l i
  have m2 := m (vlo s l i) (pow_le_pow_left₀ p a.le 2) (pow_le_pow_left₀ r0.le b.le 2)
  --> m2 : bm i ^ 2 * vlo s l i ≤ r ^ 2 * vlo s l i ∧ r ^ 2 * vlo s l i ≤ bm (i + 1) ^ 2 * vlo s l i ∨ bm (i + 1) ^ 2 * vlo s l i ≤ r ^ 2 * vlo s l i ∧ r ^ 2 * vlo s l i ≤ bm i ^ 2 * vlo s l i
  have m3 : (sL s l i ≤ σ ∧ σ ≤ sR s l i) ∨ (sR s l i ≤ σ ∧ σ ≤ sL s l i) := m1.imp (fun k => ⟨by linarith, by linarith⟩) fun k => ⟨by linarith, by linarith⟩
  have k1 : σ ≤ max (sL s l i) (sR s l i) := le_max_iff.2 (m3.imp (·.2) (·.2)).symm
  have k2 := le_max_iff.2 (m1.imp (·.2) (·.2)).symm
  --> k2 : r * slp s l i ≤ max (bm i * slp s l i) (bm (i + 1) * slp s l i)
  have k3 := min_le_iff.2 (m2.imp (·.1) (·.1))
  --> k3 : min (bm i ^ 2 * vlo s l i) (bm (i + 1) ^ 2 * vlo s l i) ≤ r ^ 2 * vlo s l i
  have k4 : 2*|σ|^2/olo s i ≤ 2*max |sL s l i| |sR s l i|^2/olo s i := by
    gcongr; rcases m3 with k | k
    --> k : sL s l i ≤ σ ∧ σ ≤ sR s l i  ⊢ |σ| ≤ max |sL s l i| |sR s l i|
    exacts [abs_le_max_abs_abs k.1 k.2, max_comm |sR s l i| _ ▸ abs_le_max_abs_abs k.1 k.2]
  rw [sq_abs] at k4
  --> k4 : 2 * σ ^ 2 / olo s i ≤ 2 * max |sL s l i| |sR s l i| ^ 2 / olo s i
  have K : σ+r*slp s l i+2*σ^2/olo s i ≤ olo s i*(l*(l+1))/2+r^2*vlo s l i := by linarith
  have S : 2*σ*g r*(r*deriv g r) ≤ 2*σ^2/olo s i*g r^2+olo s i*(r*deriv g r)^2/2 := by
    field_simp; /-> ⊢ 2 ^ 2 * σ * g r * r * deriv g r * olo s i ≤ 2 ^ 2 * σ ^ 2 * g r ^ 2 + r ^ 2 * deriv g r ^ 2 * olo s i ^ 2 -/ linarith [sq_nonneg (2*σ*g r-olo s i*r*deriv g r)]
  simp [Qi]; /-> ⊢ (σ + r * slp s l i) * g r ^ 2 + r * σ * (2 * g r * deriv g r) ≤ GS s (oc s) r * ((r ^ 2 * (deriv g r * deriv g r) + ↑l * (↑l + 1) * (g r * g r)) / 2) + r ^ 2 * GS s (opv s l 0) r * (g r * g r) -/ linear_combination S+g r^2*K+(r^2*g r^2)*v+((r^2*deriv g r^2+l*(l+1)*g r^2)/2)*w
lemma barta {g} (hg : Dm g) (z : ∀ k < nk s l 0, g (bm (node s l k)) = 0) : 0 ≤ Q s l g g := by
  have I := (Qi_rapid s l hg hg).integrable
  --> I : Integrable (Qi s l g g) volume
  have P := bm_pos h
  --> P : 0 < bm bN
  have k : ∀ i ≤ bN, bm i*sL s l i*g (bm i)^2 ≤ ∫ r in 0..bm i, Qi s l g g r := by
    intro i; induction i with
    --> ⊢ 0 ≤ bN → bm 0 * sL s l 0 * g (bm 0) ^ 2 ≤ ∫ (r : ℝ) in 0..bm 0, Qi s l g g r
    | zero => simp [h.1.1]
    | succ i ih =>
      --> i : ℕ;  ih : i ≤ bN → bm i * sL s l i * g (bm i) ^ 2 ≤ ∫ (r : ℝ) in 0..bm i, Qi s l g g r
      --> ⊢ i + 1 ≤ bN → bm (i + 1) * sL s l (i + 1) * g (bm (i + 1)) ^ 2 ≤ ∫ (r : ℝ) in 0..bm (i + 1), Qi s l g g r
      intro hi; rw [← intervalIntegral.integral_add_adjacent_intervals (b := bm i) I.intervalIntegrable I.intervalIntegrable]
      --> hi : i + 1 ≤ bN
      --> ⊢ … ≤ (∫ (x : ℝ) in 0..bm i, Qi s l g g x) + ∫ (x : ℝ) in bm i..bm (i + 1), Qi s l g g x
      have : bm (i+1)*sL s l (i+1)*g (bm (i+1))^2 ≤ bm (i+1)*sR s l i*g (bm (i+1))^2 := by
        rcases (h.2.2.2.1 s hs l hl i hi).2 with e | e
        --> e : sL s l (i + 1) ≤ sR s l i
        · gcongr; /-> ⊢ 0 ≤ bm (i + 1) -/ linarith [h.1.2.2.2.2 i hi]
        --> e : (∏ k ∈ range (nk s l 0), if node s l k = i + 1 then 0 else 1) = 0
        · obtain ⟨k, hk, e⟩ := prod_eq_zero_iff.1 e; simp at e hk; /-> k : ℕ;  e : node s l k = i + 1;  hk : k < nk s l 0 -/ simp [← e, z k hk]
      linarith [ih (by omega), bcell h hs hl hg hi]
  obtain ⟨-, v, w⟩ := h.2.2.1 s hs l hl
  --> v : 0 ≤ vlo s l bN;  w : 0 ≤ sL s l bN
  rw [Q, I0, ← intervalIntegral.integral_interval_add_Ioi (b := bm bN) I.integrableOn I.integrableOn]
  --> ⊢ 0 ≤ (∫ (x : ℝ) in 0..bm bN, Qi s l g g x) + ∫ (x : ℝ) in Set.Ioi (bm bN), Qi s l g g x ∂volume
  refine add_nonneg (le_trans (by positivity) (k _ le_rfl)) (setIntegral_nonneg measurableSet_Ioi fun r hr => ?_)
  --> r : ℝ;  hr : r ∈ Set.Ioi (bm bN)  ⊢ 0 ≤ Qi s l g g r
  have := v.trans (vlo_le h hs hl P.le (P.trans hr) (le_of_lt hr) fun k => by linarith [h.1.2.1])
  --> this : 0 ≤ GS s (opv s l 0) r
  have := om_nn h hs r
  --> this : 0 ≤ GS s (oc s) r
  simp only [Qi, ← sq]; /-> ⊢ 0 ≤ GS s (oc s) r * ((r ^ 2 * deriv g r ^ 2 + ↑l * (↑l + 1) * g r ^ 2) / 2) + r ^ 2 * GS s (opv s l 0) r * g r ^ 2 -/ positivity
noncomputable def RE (s l : ℕ) (g : ℝ → ℝ) := radialEnergy (fun r => GS s (oc s) r+o1 s) (fun r => kA-(1+1/sS s)*GS s (uc s) r) l g
lemma RE_ge {g} (hg : Dm g) : Q s l g g+o1 s*(l*(l+1)+1/4)/2*J g g ≤ RE s l g := by
  have := hg.1; have := hg.rd; have := Qi_rapid s l hg hg; have d := hg.hd
  --> this✝¹ : Trial g;  this✝ : Rapid (deriv g);  this : Rapid (Qi s l g g)
  --> d : ∀ (r : ℝ), HasDerivAt g (deriv g r) r
  have e r : Qi s l g g r = _ := Qi.eq_1 ..
  --> e : ∀ (r : ℝ), Qi s l g g r = GS s (oc s) r * ((r ^ 2 * (deriv g r * deriv g r) + ↑l * (↑l + 1) * (g r * g r)) / 2) + r ^ 2 * GS s (opv s l 0) r * (g r * g r)
  unfold RE radialEnergy; generalize deriv g = g' at *
  --> g' : ℝ → ℝ;  this : Rapid g';  d : ∀ (r : ℝ), HasDerivAt g (g' r) r
  --> e : ∀ (r : ℝ), Qi s l g g r = GS s (oc s) r * ((r ^ 2 * (g' r * g' r) + ↑l * (↑l + 1) * (g r * g r)) / 2) + …
  --> ⊢ … ≤ ∫ (r : ℝ) in Set.Ioi 0, (fun r => GS s (oc s) r + o1 s) r * ((r ^ 2 * g' r ^ 2 + ↑l * (↑l + 1) * g r ^ 2) / 2) + r ^ 2 * (fun r => kA - (1 + 1 / sS s) * GS s (uc s) r) r * g r ^ 2
  have z := ftc (f := fun r => r*(g r*g r)) (fun r => (hasDerivAt_id' r).fun_mul ((d r).fun_mul (d r))) (by fun_prop) (by fun_prop) (by simp)
  --> z : (I0 fun r => 1 * (g r * g r) + r * (g' r * g r + g r * g' r)) = 0
  refine le_trans (le_of_eq (b := Q s l g g+o1 s*(l*(l+1)+1/4)/2*J g g-o1 s/4*I0 fun r => 1*(g r*g r)+r*(g' r*g r+g r*g' r)) (by rw [z]; simp)) ?_
  --> ⊢ (… - o1 s / 4 * I0 fun r => 1 * (g r * g r) + r * (g' r * g r + g r * g' r)) ≤ …
  rw [Q, J, ← I0_mul, ← I0_mul, ← I0_add ‹_› (by fun_prop), ← I0_sub (by fun_prop) (by fun_prop)]
  --> ⊢ (I0 fun r => Qi s l g g r + o1 s * (↑l * (↑l + 1) + 1 / 4) / 2 * (g r * g r) - o1 s / 4 * (1 * (g r * g r) + r * (g' r * g r + g r * g' r))) ≤ …
  refine setIntegral_mono_on (Rapid.integrable (by fun_prop)).integrableOn (Rapid.integrable (by fun_prop)).integrableOn measurableSet_Ioi fun r hr => ?_
  --> r : ℝ;  hr : r ∈ Set.Ioi 0
  --> ⊢ Qi s l g g r + o1 s * (↑l * (↑l + 1) + 1 / 4) / 2 * (g r * g r) - o1 s / 4 * (1 * (g r * g r) + r * (g' r * g r + g r * g' r)) ≤ (fun r => GS s (oc s) r + o1 s) r * ((r ^ 2 * g' r ^ 2 + ↑l * (↑l + 1) * g r ^ 2) / 2) + r ^ 2 * (fun r => kA - (1 + 1 / sS s) * GS s (uc s) r) r * g r ^ 2
  simp only [e, GS_v]
  --> ⊢ GS s (oc s) r * ((r ^ 2 * (g' r * g' r) + ↑l * (↑l + 1) * (g r * g r)) / 2) + r ^ 2 * (kA - wl s l * GS s (uc s) r) * (g r * g r) + … - … ≤ (GS s (oc s) r + o1 s) * … + r ^ 2 * (kA - (1 + 1 / sS s) * GS s (uc s) r) * g r ^ 2
  linarith [mul_le_mul_of_nonneg_left (h.2.2.1 s hs l hl).1 (mul_nonneg (U_nn h hs hr) (sq_nonneg (r*g r))), mul_nonneg (h.2.1 s hs).2.1 (sq_nonneg (r*g' r+g r/2))]
omit h hs hl in lemma Jnn (g) : 0 ≤ J g g := integral_nonneg fun _ => mul_self_nonneg _
omit h hs hl in lemma DT {g : ℝ → ℝ} (t : Test g) : Dm g := ⟨t.trial, t.smooth.of_le (by simp)⟩
theorem chan {g} (t : Test g) : ∑ k ∈ range (nk s l 1), ip (fun r => GS s (uc s) r*ps s l 1 k r) g^2/pw s l 1 k-3*∑ y ∈ range 2, ∑ k ∈ range (nk s l y), ip (ft s l y k) g^2/pw s l y k ≤ RE s l g := by
  have hg := DT t
  --> hg : Dm g
  obtain ⟨-, -, -, -, p, H, -⟩ := id h
  --> p : ∀ s < 3, ∀ l < 6, ∀ y < 2, ∀ k < nk s l y, 0 < pw s l y k
  --> H : ∀ s < 3, ∀ l < 6, (psd (nk s l 0) fun i j => -pG s l 0 i j - if i = j then pw s l 0 i else 0) ∧ (psd (nk s l 1) fun i j => (if i = j then sS s - pw s l 1 i else 0) - sS s * pG s l 1 i j) ∧ ∑ y ∈ range 2, ∑ k ∈ range (nk s l y), res s l y k / pw s l y k ≤ o1 s * (↑l * (↑l + 1) + 1 / 4) / 3
  obtain ⟨ng, -, rs⟩ := H s hs l hl; have p := p s hs l hl
  --> ng : psd (nk s l 0) fun i j => -pG s l 0 i j - if i = j then pw s l 0 i else 0
  --> rs : ∑ y ∈ range 2, ∑ k ∈ range (nk s l y), res s l y k / pw s l y k ≤ o1 s * (↑l * (↑l + 1) + 1 / 4) / 3
  --> p : ∀ y < 2, ∀ k < nk s l y, 0 < pw s l y k
  have a := (Qform s l).finite_rank_le (n := nk s l 0) (u := ps s l 0) (IndexLE.of_conditions Dsub (range (nk s l 0)) (fun k g => g (bm (node s l k))) (fun _ _ _ _ _ _ _ => rfl) (by simp) fun g hg z => barta h hs hl hg fun k hk => z k (mem_range.2 hk)) (fun _ _ => Dps ..) (p 0 two_pos) (by simpa only [Qps _ _ _ (Dps ..), pG_eq] using ng) g hg
  --> a : 0 ≤ Q s l g g + ∑ i ∈ range (nk s l 0), Q s l (ps s l 0 i) g ^ 2 / pw s l 0 i
  have b : ∑ y ∈ range 2, ∑ k ∈ range (nk s l y), J (Op s l y (pc s l y k)) g^2/pw s l y k ≤ 3/2*J g g*∑ y ∈ range 2, ∑ k ∈ range (nk s l y), res s l y k/pw s l y k+3*∑ y ∈ range 2, ∑ k ∈ range (nk s l y), ip (ft s l y k) g^2/pw s l y k := by
    simp only [mul_sum, ← sum_add_distrib]; /-> ⊢ … ≤ ∑ x ∈ range 2, ∑ x_1 ∈ range (nk s l x), (3 / 2 * J g g * (res s l x x_1 / pw s l x x_1) + 3 * (ip (ft s l x x_1) g ^ 2 / pw s l x x_1)) -/ exact sle fun y hy => sle fun k hk => (div_le_div_of_nonneg_right (res_le s l y k t.rapid) (p y hy k hk).le).trans_eq (by ring)
  rw [sum_range_succ, sum_range_one] at b; simp only [Op1, Qps _ _ _ hg] at a b
  --> a : 0 ≤ Q s l g g + ∑ x ∈ range (nk s l 0), J (Op s l 0 (pc s l 0 x)) g ^ 2 / pw s l 0 x
  --> b : ∑ k ∈ range (nk s l 0), J (Op s l 0 (pc s l 0 k)) g ^ 2 / pw s l 0 k + ∑ x ∈ range (nk s l 1), ip (fun r => GS s (uc s) r * ps s l 1 x r) g ^ 2 / pw s l 1 x ≤ …
  linarith [RE_ge h hs hl hg, mul_le_mul_of_nonneg_left rs (Jnn g)]
omit hl in
theorem tail {g} (t : Test g) : 0 ≤ RE s 5 g := by
  have := barta (l := 5) h hs (by norm_num) (DT t) (by simp [h.2.2.2.2.2.2.1 s hs])
  --> this : 0 ≤ Q s 5 g g
  have := Jnn g; have := (h.2.1 s hs).2.1
  --> this✝ : 0 ≤ J g g;  this : 0 ≤ o1 s
  exact le_trans (by positivity) (RE_ge h hs (by norm_num) (DT t))
end Ch
end

-- Module Atom
section
open QM Finset Real Numerics
noncomputable def UA (s : ℕ) (A x : Space) := GS s (uc s) ‖x-A‖
noncomputable def OA (s : ℕ) (A x : Space) := GS s (oc s) ‖x-A‖+o1 s
@[fun_prop] lemma UA_slow (s A) : Slow (UA s A) := .of_bounded (by unfold UA; fun_prop) _ fun _ => GS_bd ..
@[fun_prop] lemma OA_slow (s A) : Slow (OA s A) := .of_bounded (by unfold OA; fun_prop) _ fun _ => (abs_add_le _ _).trans (add_le_add (GS_bd ..) le_rfl)
noncomputable def UP (s : ℕ) (A : Space) (l m k : ℕ) := TH A l m fun r => GS s (uc s) r*ps s l 1 k r
@[fun_prop] lemma UP_rapid (s A l m k) : Rapid (UP s A l m k) := by unfold UP; /-> ⊢ Rapid (TH A l m fun r => GS s (uc s) r * ps s l 1 k r) -/ fun_prop
namespace At
variable (h : Chan.Facts) {s : ℕ} (hs : s < 3) (A : Space) {w φ : Space → ℝ}
include h hs
lemma a1 (hw : Test w) : ∑ l ∈ range 5, ∑ m ∈ range (2*l+1), (∑ k ∈ range (nk s l 1), (∫ x, UP s A l m k x*w x)^2/pw s l 1 k-3*∑ y ∈ range 2, ∑ k ∈ range (nk s l y), (∫ x, TH A l m (ft s l y k) x*w x)^2/pw s l y k) ≤
    (∫ x, OA s A x*gradSq w x)/2+∫ x, (kA-(1+1/sS s)*UA s A x)*w x^2 := by
  have := sum_radialEnergy_le (w := fun r => GS s (oc s) r+o1 s) (v := fun r => kA-(1+1/sS s)*GS s (uc s) r) A 5 hw (fun r _ => add_nonneg (Ch.om_nn h hs r) (h.2.1 s hs).2.1) (Continuous.locallyIntegrable (by fun_prop)) (Continuous.locallyIntegrable (by fun_prop)) (by fun_prop) (by fun_prop) fun _ t => Ch.tail h hs t
  --> this : ∑ l ∈ range 5, ∑ m ∈ Icc (-↑l) ↑l, radialEnergy (fun r => GS s (oc s) r + o1 s) (fun r => kA - (1 + 1 / sS s) * GS s (uc s) r) l (partialWave A l m w) ≤ ∫ (x : Space), (GS s (oc s) ‖x - A‖ + o1 s) * (gradSq w x / 2) + (kA - (1 + 1 / sS s) * GS s (uc s) ‖x - A‖) * w x ^ 2
  refine le_trans (sle fun l hl => ?_) (this.trans_eq ?_)
  --> l : ℕ;  hl : l < 5
  --> ⊢ … ≤ ∑ m ∈ Icc (-↑l) ↑l, radialEnergy (fun r => GS s (oc s) r + o1 s) (fun r => kA - (1 + 1 / sS s) * GS s (uc s) r) l (partialWave A l m w)
  · rw [Int.Icc_eq_finset_map, sum_map, show ((l:ℤ)+1- -l).toNat = 2*l+1 by omega]; refine sle fun m _ => ?_
    --> m : ℕ;  x✝ : m < 2 * l + 1
    --> ⊢ … - … ≤ radialEnergy (fun r => GS s (oc s) r + o1 s) … l (partialWave A l ((Nat.castEmbedding.trans (addLeftEmbedding (-↑l))) m) w)
    have := Ch.chan (l := l) h hs (by omega) (test_partialWave hw A l ((m:ℤ)-l))
    --> this : ∑ k ∈ range (nk s l 1), ip (fun r => GS s (uc s) r * ps s l 1 k r) (partialWave A l (↑m - ↑l) w) ^ 2 / pw s l 1 k - 3 * ∑ y ∈ range 2, ∑ k ∈ range (nk s l y), ip (ft s l y k) (partialWave A l (↑m - ↑l) w) ^ 2 / pw s l y k ≤ Ch.RE s l (partialWave A l (↑m - ↑l) w)
    simp (disch := fun_prop) only [UP, TH_pw]; refine this.trans_eq ?_; /-> ⊢ Ch.RE s l (partialWave A l (↑m - ↑l) w) = … -/ simp [Ch.RE, neg_add_eq_sub]
  --> ⊢ ∫ (x : Space), (GS s (oc s) ‖x - A‖ + o1 s) * (gradSq w x / 2) + (kA - (1 + 1 / sS s) * GS s (uc s) ‖x - A‖) * w x ^ 2 = …
  · rw [← integral_div, ← integral_add (by fun_prop) (by fun_prop)]; /-> ⊢ … = ∫ (a : Space), OA s A a * gradSq w a / 2 + (kA - (1 + 1 / sS s) * UA s A a) * w a ^ 2 -/ exact icg fun x => by simp only [OA, UA]; /-> x : Space  ⊢ … = (GS s (oc s) ‖x - A‖ + o1 s) * gradSq w x / 2 + (kA - (1 + 1 / sS s) * GS s (uc s) ‖x - A‖) * w x ^ 2 -/ ring
variable (hw : Trial w) (z : ∀ l < 5, ∀ m < 2*l+1, ∀ b < nB s l, ∫ x, TH A l m (lf s l b) x*w x = 0)
include hw z
lemma a2 : ∑ l ∈ range 5, ∑ m ∈ range (2*l+1), ∑ k ∈ range (nk s l 1), (∫ x, UP s A l m k x*w x)^2/pw s l 1 k ≤
    (∫ x, OA s A x*gradSq w x)/2+∫ x, (kA-(1+1/sS s)*UA s A x)*w x^2 := by
  obtain ⟨F, hF⟩ := hw.exists_approximates
  --> F : ℕ → Space → ℝ;  hF : Approximates F w
  have t {f} (hf : Rapid f) (p : ℝ) := ((hF.value.integral_mul (V := f) (by fun_prop)).pow 2).div_const p
  --> t : ∀ {f : Space → ℝ}, Rapid f → ∀ (p : ℝ), Filter.Tendsto (fun a => (∫ (x : Space), f x * F a x) ^ 2 / p) Filter.atTop (nhds ((∫ (x : Space), f x * w x) ^ 2 / p))
  have := le_of_tendsto_of_tendsto' (tendsto_finsetSum _ fun l _ => tendsto_finsetSum _ fun m _ => (tendsto_finsetSum _ fun k _ => t (UP_rapid s A l m k) _).sub ((tendsto_finsetSum _ fun y _ => tendsto_finsetSum _ fun k _ => t (TH_rapid A l m (ft_rapid s l y k)) _).const_mul 3))
    (((hF.gradSq.integral_mul (V := OA s A) (by fun_prop)).div_const 2).add (hF.value.sq.integral_mul (V := fun x => kA-(1+1/sS s)*UA s A x) (by fun_prop))) fun n => a1 h hs A (hF.test n)
  --> this : ∑ c ∈ range 5, ∑ c_1 ∈ range (2 * c + 1), (∑ c_2 ∈ range (nk s c 1), (∫ (x : Space), UP s A c c_1 c_2 x * w x) ^ 2 / pw s c 1 c_2 - 3 * ∑ c_2 ∈ range 2, ∑ c_3 ∈ range (nk s c c_2), (∫ (x : Space), TH A c c_1 (ft s c c_2 c_3) x * w x) ^ 2 / pw s c c_2 c_3) ≤ (∫ (x : Space), OA s A x * gradSq w x) / 2 + ∫ (x : Space), (kA - (1 + 1 / sS s) * UA s A x) * w x ^ 2
  refine le_trans (sle fun l hl => sle fun m hm => ?_) this
  --> l : ℕ;  hl : l < 5;  m : ℕ;  hm : m < 2 * l + 1
  --> ⊢ … ≤ ∑ c ∈ range (nk s l 1), (∫ (x : Space), UP s A l m c x * w x) ^ 2 / pw s l 1 c - 3 * ∑ c ∈ range 2, ∑ c_1 ∈ range (nk s l c), (∫ (x : Space), TH A l m (ft s l c c_1) x * w x) ^ 2 / pw s l c c_1
  have e y k : ∫ x, TH A l m (ft s l y k) x*w x = 0 := by
    unfold ft; simp only [TH_sum, sum_mul, mul_assoc]; isplit; /-> ⊢ ∑ x ∈ range (nB s l), pf s l y k x * ∫ (a : Space), TH A l m (lf s l x) a * w a = 0 -/ exact sum_eq_zero fun b hb => by rw [z l hl m hm b (mem_range.1 hb), mul_zero]
  simp [e]
theorem atom (hφ : Trial φ) : (∫ x, UA s A x*(φ x+w x)^2)+sS s*∑ l ∈ range 5, ∑ m ∈ range (2*l+1), ∑ k ∈ range (nk s l 1), (∫ x, UP s A l m k x*φ x)^2 ≤
    (1+sS s)*(∫ x, UA s A x*φ x^2)+(∫ x, OA s A x*gradSq w x)/2+kA*∫ x, w x^2 := by
  have s0 := (h.2.1 s hs).1
  --> s0 : 0 < sS s
  have a := a2 h hs A hw z
  --> a : ∑ l ∈ range 5, ∑ m ∈ range (2 * l + 1), ∑ k ∈ range (nk s l 1), (∫ (x : Space), UP s A l m k x * w x) ^ 2 / pw s l 1 k ≤ (∫ (x : Space), OA s A x * gradSq w x) / 2 + ∫ (x : Space), (kA - (1 + 1 / sS s) * UA s A x) * w x ^ 2
  obtain ⟨c, hc⟩ : ∃ c : ℕ → ℕ → ℕ → ℝ, ∀ l m k, ∫ x, UP s A l m k x*φ x = c l m k := ⟨_, fun _ _ _ => rfl⟩
  let ψ (x : Space) := ∑ p ∈ CH 5 id, 1*TH A p.1 p.2 (fun r => ∑ k ∈ range (nk s p.1 1), c p.1 p.2 k*ps s p.1 1 k r) x
  have rψ : Rapid ψ := by unfold ψ; /-> ⊢ Rapid fun x => ∑ p ∈ CH 5 id, 1 * TH A p.fst p.snd (fun r => ∑ k ∈ range (nk s p.fst 1), c p.fst p.snd k * ps s p.fst 1 k r) x -/ fun_prop
  have u x : UA s A x*ψ x = ∑ p ∈ CH 5 id, 1*TH A p.1 p.2 (fun r => ∑ k ∈ range (nk s p.1 1), c p.1 p.2 k*(GS s (uc s) r*ps s p.1 1 k r)) x := by
    simp only [ψ, TH, UA, mul_sum, sum_mul]; /-> ⊢ ∑ x_1 ∈ CH 5 id, ∑ i ∈ range (nk s x_1.fst 1), GS s (uc s) ‖x - A‖ * (1 * (c x_1.fst x_1.snd i * ps s x_1.fst 1 i ‖x - A‖ * Y x_1.fst x_1.snd (hat (x - A)))) = ∑ x_1 ∈ CH 5 id, ∑ i ∈ range (nk s x_1.fst 1), 1 * (c x_1.fst x_1.snd i * (GS s (uc s) ‖x - A‖ * ps s x_1.fst 1 i ‖x - A‖) * Y x_1.fst x_1.snd (hat (x - A))) -/ exact sum_congr rfl fun _ _ => scg fun _ _ => by ring
  have e {f} (hf : Trial f) : ∫ x, UA s A x*ψ x*f x = ∑ l ∈ range 5, ∑ m ∈ range (2*l+1), ∑ k ∈ range (nk s l 1), c l m k*∫ x, UP s A l m k x*f x := by
    simp only [u, TH_sum, one_mul, sum_CH, ← UP.eq_1, id]; simp only [sum_mul, mul_assoc]; /-> ⊢ ∫ (x : Space), ∑ x_1 ∈ range 5, ∑ x_2 ∈ range (2 * x_1 + 1), ∑ x_3 ∈ range (nk s x_1 1), c x_1 x_2 x_3 * (UP s A x_1 x_2 x_3 x * f x) = … -/ isplit
  have e2 : ∫ x, UA s A x*ψ x*ψ x = ∑ l ∈ range 5, ∑ m ∈ range (2*l+1), quad (nk s l 1) (pG s l 1) (c l m) := by
    simp only [u]; simp only [ψ]; rw [TH_gram _ _ _ _ (by intro; fun_prop) (by intro; fun_prop), sum_CH]; refine scg fun l _ => scg fun m _ => ?_
    --> l : ℕ;  x✝¹ : l < 5;  m : ℕ;  x✝ : m < 2 * id l + 1
    --> ⊢ (1 * 1 * ip (fun r => ∑ k ∈ range (nk s ⟨l, m⟩.fst 1), c ⟨l, m⟩.fst ⟨l, m⟩.snd k * (GS s (uc s) r * ps s ⟨l, m⟩.fst 1 k r)) fun r => ∑ k ∈ range (nk s ⟨l, m⟩.fst 1), c ⟨l, m⟩.fst ⟨l, m⟩.snd k * ps s ⟨l, m⟩.fst 1 k r) = quad (nk s l 1) (pG s l 1) (c l m)
    simp only [one_mul]; rw [ip_sum _ _ (by intro; fun_prop) (by fun_prop)]; refine scg fun k _ => ?_
    --> k : ℕ;  x✝ : k < nk s l 1
    --> ⊢ (c l m k * ip (fun r => GS s (uc s) r * ps s l 1 k r) fun r => ∑ x ∈ range (nk s l 1), c l m x * ps s l 1 x r) = ∑ j ∈ range (nk s l 1), c l m k * pG s l 1 k j * c l m j
    rw [ip_comm, ip_sum _ _ (by intro; fun_prop) (by fun_prop), mul_sum]; /-> ⊢ ∑ i ∈ range (nk s l 1), c l m k * (c l m i * ip (ps s l 1 i) fun r => GS s (uc s) r * ps s l 1 k r) = … -/ exact scg fun j _ => by rw [ip_comm, ← Ch.Op1, Ch.pG_eq]; /-> j : ℕ;  x✝ : j < nk s l 1  ⊢ c l m k * (c l m j * pG s l 1 k j) = c l m k * pG s l 1 k j * c l m j -/ ring
  clear u; clear_value ψ
  have b : ∫ x, (UA s A x*(φ x+w x)^2+(kA-(1+1/sS s)*UA s A x)*w x^2+2*sS s*(UA s A x*ψ x*φ x)) ≤ ∫ x, ((1+sS s)*(UA s A x*φ x^2)+kA*w x^2+2*(UA s A x*ψ x*w x)+sS s*(UA s A x*ψ x*ψ x)) := by
    refine integral_mono_ae (by fun_prop) (by fun_prop) ?_
    --> ⊢ (fun x => …) ≤ᵐ[volume] fun x => …
    filter_upwards [volume.ae_ne A] with x hx
    --> x : Space;  hx : x ≠ A
    --> ⊢ UA s A x * (φ x + w x) ^ 2 + (kA - (1 + 1 / sS s) * UA s A x) * w x ^ 2 + 2 * sS s * (UA s A x * ψ x * φ x) ≤ (1 + sS s) * (UA s A x * φ x ^ 2) + kA * w x ^ 2 + 2 * (UA s A x * ψ x * w x) + sS s * (UA s A x * ψ x * ψ x)
    have : 0 ≤ UA s A x*(sS s*(φ x-ψ x)-w x)^2 := mul_nonneg (Ch.U_nn h hs (norm_sub_pos_iff.2 hx)) (sq_nonneg _)
    refine le_of_mul_le_mul_left ?_ s0; field_simp; /-> ⊢ sS s * UA s A x * (φ x + w x) ^ 2 + w x ^ 2 * (sS s * kA - UA s A x * (sS s + 1)) + sS s ^ 2 * UA s A x * φ x * 2 * ψ x ≤ sS s * (UA s A x * φ x ^ 2 * (1 + sS s) + w x ^ 2 * kA + UA s A x * w x * 2 * ψ x + sS s * UA s A x * ψ x ^ 2) -/ linarith
  isplit at b; rw [e hφ, e hw, e2] at b; simp only [hc, ← sq] at b ⊢
  --> ⊢ … + sS s * ∑ x ∈ range 5, ∑ x_1 ∈ range (2 * x + 1), ∑ x_2 ∈ range (nk s x 1), c x x_1 x_2 ^ 2 ≤ …
  have k := sle (n := 5) fun l hl => sle (n := 2*l+1) fun m _ => show 2*∑ k ∈ range (nk s l 1), c l m k*(∫ x, UP s A l m k x*w x)+sS s*quad (nk s l 1) (pG s l 1) (c l m) ≤ sS s*∑ k ∈ range (nk s l 1), c l m k^2+∑ k ∈ range (nk s l 1), (∫ x, UP s A l m k x*w x)^2/pw s l 1 k by
    have q := quad_le (h.2.2.2.2.2.1 s hs l (by omega)).2.1 (c l m)
    --> q : quad (nk s l 1) (fun i j => sS s * pG s l 1 i j) (c l m) ≤ quad (nk s l 1) (fun i j => if i = j then sS s - pw s l 1 i else 0) (c l m)
    rw [quad_mul, quad_diagonal] at q
    --> q : sS s * quad (nk s l 1) (pG s l 1) (c l m) ≤ ∑ i ∈ range (nk s l 1), (sS s - pw s l 1 i) * c l m i ^ 2
    refine (add_le_add le_rfl q).trans ?_; simp only [mul_sum, ← sum_add_distrib]; refine sle fun k hk => ?_
    --> k : ℕ;  hk : k < nk s l 1
    --> ⊢ 2 * (c l m k * ∫ (x : Space), UP s A l m k x * w x) + (sS s - pw s l 1 k) * c l m k ^ 2 ≤ sS s * c l m k ^ 2 + …
    have p := h.2.2.2.2.1 s hs l (by omega) 1 one_lt_two k hk
    --> p : 0 < pw s l 1 k
    generalize ∫ x, UP s A l m k x*w x = t; rw [add_div' _ _ _ p.ne', le_div_iff₀ p]; /-> t : ℝ  ⊢ (2 * (c l m k * t) + (sS s - pw s l 1 k) * c l m k ^ 2) * pw s l 1 k ≤ sS s * c l m k ^ 2 * pw s l 1 k + t ^ 2 -/ linarith [sq_nonneg (t-pw s l 1 k*c l m k)]
  --> k : ∑ i ∈ range 5, ∑ i_1 ∈ range (2 * i + 1), ((2 * ∑ k ∈ range (nk s i 1), c i i_1 k * ∫ (x : Space), UP s A i i_1 k x * w x) + sS s * quad (nk s i 1) (pG s i 1) (c i i_1)) ≤ ∑ i ∈ range 5, ∑ i_1 ∈ range (2 * i + 1), (sS s * ∑ k ∈ range (nk s i 1), c i i_1 k ^ 2 + ∑ k ∈ range (nk s i 1), (∫ (x : Space), UP s A i i_1 k x * w x) ^ 2 / pw s i 1 k)
  simp only [sum_add_distrib, ← mul_sum] at k; /-> k : (2 * ∑ i ∈ range 5, ∑ i_1 ∈ range (2 * i + 1), …) + sS s * ∑ i ∈ range 5, ∑ i_1 ∈ range (2 * i + 1), … ≤ sS s * ∑ i ∈ range 5, ∑ i_1 ∈ range (2 * i + 1), … + ∑ x ∈ range 5, ∑ x_1 ∈ range (2 * x + 1), ∑ k ∈ range (nk s x 1), (∫ (x_2 : Space), UP s A x x_1 k x_2 * w x_2) ^ 2 / pw s x 1 k -/ linarith
end At
end

-- Module Fk
section
open QM Finset Real Numerics Fock
structure St where
  ψ : Config 58 → ℝ
  test : Test ψ
  pa : Pauli 29 ψ
  one : ∫ x, ψ x^2 = 1
namespace St
variable (S : St) {f g : Space → ℝ} {ι : Type}
noncomputable def Φ := embed 29 S.ψ
noncomputable def r (s : ℕ) (f g : Space → ℝ) := inner ℝ (destroy s f S.Φ) (destroy s g S.Φ)
noncomputable def ρ (f g : Space → ℝ) := S.r 0 f g+S.r 1 f g
lemma r_eq (s) (hf : Rapid f) (hg : Rapid g) : S.r s f g = spinRdm₁ 29 S.ψ s f g := inner_destroy₁ s S.pa S.test.rapid hf hg
lemma ρ_comm (f g) : S.ρ f g = S.ρ g f := by simp only [ρ, r, real_inner_comm]
lemma ρ_nn (f) : 0 ≤ S.ρ f f := add_nonneg real_inner_self_nonneg real_inner_self_nonneg
lemma ρ_le (hf : Rapid f) : S.ρ f f ≤ 2*∫ x, f x*f x := by
  have h s := spinRdm₁_le s S.pa S.test.rapid hf
  --> h : ∀ (s : ℕ), spinRdm₁ 29 S.ψ s f f ≤ (∫ (y : Space), f y ^ 2) * ∫ (x : Config 58), S.ψ x ^ 2
  rw [S.one] at h; simp only [sq] at h; rw [ρ, S.r_eq _ hf hf, S.r_eq _ hf hf]; /-> h : ∀ (s : ℕ), spinRdm₁ 29 S.ψ s f f ≤ (∫ (y : Space), f y * f y) * 1  ⊢ spinRdm₁ 29 S.ψ 0 f f + spinRdm₁ 29 S.ψ 1 f f ≤ 2 * ∫ (x : Space), f x * f x -/ linarith [h 0, h 1]
lemma ρ_sum (I : Finset ι) (c : ι → ℝ) {F : ι → Space → ℝ} (h : ∀ i, Rapid (F i)) (g) : S.ρ (fun x => ∑ i ∈ I, c i*F i x) g = ∑ i ∈ I, c i*S.ρ (F i) g := by
  simp only [ρ, r, destroy_sum _ _ (fun i _ => h i), sum_inner, real_inner_smul_left, mul_add, sum_add_distrib]
lemma ρ_sum' (I : Finset ι) (c : ι → ℝ) {F : ι → Space → ℝ} (h : ∀ i, Rapid (F i)) (g) : S.ρ g (fun x => ∑ i ∈ I, c i*F i x) = ∑ i ∈ I, c i*S.ρ g (F i) := by
  rw [ρ_comm, S.ρ_sum I c h]; /-> ⊢ ∑ i ∈ I, c i * S.ρ (F i) g = ∑ i ∈ I, c i * S.ρ g (F i) -/ simp only [ρ_comm]
lemma cc (s t) (hf : Rapid f) (hg : Rapid g) (u v : Fock) : inner ℝ (create s f u) (create t g v) = (if s = t then ∫ y, f y*g y else 0)*inner ℝ u v-inner ℝ (destroy t g u) (destroy s f v) := by
  rw [inner_create, destroy_create _ _ _ hf hg, inner_sub_right, real_inner_smul_right, ← inner_destroy]
noncomputable def B (I : Finset ι) (o f : ι → Space → ℝ) := ∑ p ∈ I ×ˢ range 2, create p.2 (o p.1) (destroy p.2 (f p.1) S.Φ)
variable (I : Finset ι) {o f : ι → Space → ℝ} (ho : ∀ i, Rapid (o i)) (hf : ∀ i, Rapid (f i))
lemma s2 (f : ℕ → ℝ) : ∑ i ∈ range 2, f i = f 0+f 1 := by simp [sum_range_succ]
include ho hf in
lemma BB : inner ℝ (S.B I f o) (S.B I f o)-inner ℝ (S.B I o f) (S.B I o f) = ∑ i ∈ I, ∑ j ∈ I, ((∫ x, f i x*f j x)*S.ρ (o i) (o j)-(∫ x, o i x*o j x)*S.ρ (f i) (f j)) := by
  simp only [B, sum_inner]; simp only [inner_sum, ← sum_sub_distrib]
  --> ⊢ ∑ x ∈ I ×ˢ range 2, ∑ x_1 ∈ I ×ˢ range 2, (inner ℝ ((create x.2 (f x.1)) ((destroy x.2 (o x.1)) S.Φ)) ((create x_1.2 (f x_1.1)) ((destroy x_1.2 (o x_1.1)) S.Φ)) - inner ℝ ((create x.2 (o x.1)) ((destroy x.2 (f x.1)) S.Φ)) ((create x_1.2 (o x_1.1)) ((destroy x_1.2 (f x_1.1)) S.Φ))) = …
  have e (p q : ι × ℕ) : inner ℝ (create p.2 (f p.1) (destroy p.2 (o p.1) S.Φ)) (create q.2 (f q.1) (destroy q.2 (o q.1) S.Φ))-inner ℝ (create p.2 (o p.1) (destroy p.2 (f p.1) S.Φ)) (create q.2 (o q.1) (destroy q.2 (f q.1) S.Φ)) =
      if p.2 = q.2 then (∫ x, f p.1 x*f q.1 x)*S.r p.2 (o p.1) (o q.1)-(∫ x, o p.1 x*o q.1 x)*S.r p.2 (f p.1) (f q.1) else 0 := by
    rw [cc _ _ (hf _) (hf _), cc _ _ (ho _) (ho _), destroy_destroy (f := f q.1), destroy_destroy (f := f p.1), inner_neg_neg, real_inner_comm (destroy q.2 (o q.1) (destroy _ _ _))]
    split_ifs with h <;> simp [h, r]
  simp only [e]; simp only [sum_product, s2, ← sum_add_distrib]
  exact sum_congr rfl fun _ _ => sum_congr rfl fun _ _ => by simp [ρ]; ring
include ho in
lemma Ble (p : ι → ℝ) (hp : ∀ i ∈ I, 0 < p i) (h1 : ∑ i ∈ I, 2/p i ≤ 1) : inner ℝ (S.B I o f) (S.B I o f) ≤ ∑ i ∈ I, p i*(∫ x, o i x*o i x)*S.ρ (f i) (f i) := by
  have k (v : Fock) : 2*inner ℝ v (S.B I o f) ≤ ∑ i ∈ I, (2/p i*inner ℝ v v+p i*(∫ x, o i x*o i x)*S.ρ (f i) (f i)) := by
    rw [B, inner_sum, sum_product, mul_sum]; refine sum_le_sum fun i hi => ?_
    --> i : ι;  hi : i ∈ I
    --> ⊢ 2 * ∑ y ∈ range 2, inner ℝ v ((create (i, y).2 (o (i, y).1)) ((destroy (i, y).2 (f (i, y).1)) S.Φ)) ≤ 2 / p i * inner ℝ v v + …
    have := hp i hi
    --> this : 0 < p i
    have e s : 2*inner ℝ v (create s (o i) (destroy s (f i) S.Φ)) ≤ inner ℝ v v/p i+p i*((∫ x, o i x*o i x)*S.r s (f i) (f i)) := by
      have a := (cc s s (ho i) (ho i) (destroy s (f i) S.Φ) (destroy s (f i) S.Φ)).trans_le (sub_le_self _ real_inner_self_nonneg)
      --> a : inner ℝ ((create s (o i)) ((destroy s (f i)) S.Φ)) ((create s (o i)) ((destroy s (f i)) S.Φ)) ≤ (if s = s then ∫ (y : Space), o i y * o i y else 0) * inner ℝ ((destroy s (f i)) S.Φ) ((destroy s (f i)) S.Φ)
      rw [if_pos rfl, ← r] at a
      --> a : … ≤ (∫ (y : Space), o i y * o i y) * S.r s (f i) (f i)
      generalize create s (o i) (destroy s (f i) S.Φ) = u at *
      --> u : Fock;  a : inner ℝ u u ≤ (∫ (y : Space), o i y * o i y) * S.r s (f i) (f i)
      --> ⊢ 2 * inner ℝ v u ≤ inner ℝ v v / p i + p i * ((∫ (x : Space), o i x * o i x) * S.r s (f i) (f i))
      have b := real_inner_self_nonneg (x := v-p i • u)
      --> b : 0 ≤ inner ℝ (v - p i • u) (v - p i • u)
      simp only [real_inner_sub_sub_self, real_inner_smul_left, real_inner_smul_right] at b
      --> b : 0 ≤ inner ℝ v v - 2 * (p i * inner ℝ v u) + p i * (p i * inner ℝ u u)
      rw [div_add' _ _ _ this.ne', le_div_iff₀ this]; /-> ⊢ 2 * inner ℝ v u * p i ≤ inner ℝ v v + p i * ((∫ (x : Space), o i x * o i x) * S.r s (f i) (f i)) * p i -/ linarith [mul_le_mul_of_nonneg_left a (sq_nonneg (p i))]
    rw [s2, ρ]; /-> ⊢ 2 * (inner ℝ v ((create (i, 0).2 (o (i, 0).1)) ((destroy (i, 0).2 (f (i, 0).1)) S.Φ)) + inner ℝ v ((create (i, 1).2 (o (i, 1).1)) ((destroy (i, 1).2 (f (i, 1).1)) S.Φ))) ≤ 2 / p i * inner ℝ v v + … * (S.r 0 (f i) (f i) + S.r 1 (f i) (f i)) -/ linear_combination e 0+e 1
  have := k (S.B I o f)
  --> this : 2 * inner ℝ (S.B I o f) (S.B I o f) ≤ ∑ i ∈ I, (2 / p i * inner ℝ (S.B I o f) (S.B I o f) + (p i * ∫ (x : Space), o i x * o i x) * S.ρ (f i) (f i))
  rw [sum_add_distrib, ← sum_mul] at this; /-> this : 2 * inner ℝ (S.B I o f) (S.B I o f) ≤ (∑ i ∈ I, 2 / p i) * inner ℝ (S.B I o f) (S.B I o f) + ∑ x ∈ I, (p x * ∫ (x_1 : Space), o x x_1 * o x x_1) * S.ρ (f x) (f x) -/ nlinarith [real_inner_self_nonneg (x := S.B I o f)]
lemma bdd (hg : Rapid g) : ∃ C, ∀ y, |g y| ≤ C := by simpa using hg.decay 0
noncomputable def Nv (g : Space → ℝ) (c : ℝ) := number 0 g S.Φ+number 1 g S.Φ-c • S.Φ
lemma Nsq (hg : Rapid g) (c) : inner ℝ (S.Nv g c) (S.Nv g c) = ∫ x, (∑ i, g (x i)-c)^2*S.ψ x^2 := by
  obtain ⟨C, hC⟩ := bdd hg
  --> C : ℝ;  hC : ∀ (y : Space), |g y| ≤ C
  have hψ := S.test.rapid
  --> hψ : Rapid S.ψ
  let n (s) (x : Config 58) := ∑ i with spin 29 i = s, g (x i)
  have sl s : Slow (n s) := by
    have (i : Fin 58) : Slow fun x : Config 58 => g (x i) := .of_bounded (hg.measurable.comp (by fun_prop)) C fun _ => hC _
    unfold n; /-> ⊢ Slow fun x => ∑ i with spin 29 i = s, g (x i) -/ fun_prop
  have e s (φ : Config 58 → ℝ) (h : Rapid φ) : number s g (embed 29 φ) = embed 29 fun x => n s x*φ x := number_embed s h hg.measurable hC
  have t x : ∑ i, g (x i) = n 0 x+n 1 x := by rw [sum_by_spin 29, s2]
  clear_value n
  simp only [Nv, map_smul, inner_sub_left, inner_sub_right, inner_add_left, inner_add_right, real_inner_smul_left, real_inner_smul_right, inner_number _ _ _ hg.measurable hC, Φ]
  simp (disch := fun_prop) only [e, inner_embed S.pa, ← integral_const_mul, ← integral_add, ← integral_sub]
  --> ⊢ ∫ (a : Config 58), S.ψ a * (n 0 a * (n 0 a * S.ψ a)) + S.ψ a * (n 1 a * (n 0 a * S.ψ a)) - c * (S.ψ a * (n 0 a * S.ψ a)) + (S.ψ a * (n 0 a * (n 1 a * S.ψ a)) + S.ψ a * (n 1 a * (n 1 a * S.ψ a)) - c * (S.ψ a * (n 1 a * S.ψ a))) - (c * (S.ψ a * (n 0 a * S.ψ a)) + c * (S.ψ a * (n 1 a * S.ψ a)) - c * (c * (S.ψ a * S.ψ a))) = …
  exact icg fun x => by rw [t]; /-> x : Config 58  ⊢ S.ψ x * (n 0 x * (n 0 x * S.ψ x)) + S.ψ x * (n 1 x * (n 0 x * S.ψ x)) - c * (S.ψ x * (n 0 x * S.ψ x)) + (S.ψ x * (n 0 x * (n 1 x * S.ψ x)) + S.ψ x * (n 1 x * (n 1 x * S.ψ x)) - c * (S.ψ x * (n 1 x * S.ψ x))) - (c * (S.ψ x * (n 0 x * S.ψ x)) + c * (S.ψ x * (n 1 x * S.ψ x)) - c * (c * (S.ψ x * S.ψ x))) = (n 0 x + n 1 x - c) ^ 2 * S.ψ x ^ 2 -/ ring
include ho hf in
lemma NB (hg : Rapid g) (c) : inner ℝ (S.Nv g c) (S.B I o f-S.B I f o) = ∑ i ∈ I, (S.ρ (fun x => g x*o i x) (f i)-S.ρ (fun x => g x*f i x) (o i)) := by
  obtain ⟨C, hC⟩ := bdd hg
  --> C : ℝ;  hC : ∀ (y : Space), |g y| ≤ C
  simp only [B, ← sum_sub_distrib, inner_sum, sum_product]; refine sum_congr rfl fun i _ => ?_
  --> i : ι;  x✝ : i ∈ I
  --> ⊢ ∑ i_1 ∈ range 2, inner ℝ (S.Nv g c) ((create i_1 (o i)) ((destroy i_1 (f i)) S.Φ) - (create i_1 (f i)) ((destroy i_1 (o i)) S.Φ)) = S.ρ (fun x => g x * o i x) (f i) - S.ρ (fun x => g x * f i x) (o i)
  have a s (u v : Fock) (p q) : inner ℝ u (create s p (destroy s q v)) = inner ℝ (destroy s p u) (destroy s q v) := (inner_destroy ..).symm
  have e s t : inner ℝ (number s g S.Φ) (create t (o i) (destroy t (f i) S.Φ)) = inner ℝ (number s g S.Φ) (create t (f i) (destroy t (o i) S.Φ))+
      if t = s then S.r t (fun x => g x*o i x) (f i)-S.r t (fun x => g x*f i x) (o i) else 0 := by
    rw [inner_number _ _ _ hg.measurable hC, number_create _ _ _ (ho i) hg.measurable hC, number_destroy _ _ _ (hf i) hg.measurable hC]
    --> ⊢ inner ℝ S.Φ ((create t (o i)) ((destroy t (f i)) ((number s g) S.Φ) - if t = s then (destroy t fun y => g y * f i y) S.Φ else 0) + if t = s then (create t fun y => g y * o i y) ((destroy t (f i)) S.Φ) else 0) = …
    split_ifs <;> simp only [map_sub, inner_add_right, inner_sub_right, a, sub_zero, add_zero, r, real_inner_comm (destroy t (o i) S.Φ)]
    --> h✝ : t = s  ⊢ (long)
    ring
  simp only [s2, Nv, inner_sub_left, inner_sub_right, inner_add_left, real_inner_smul_left, e]
  simp only [a _ S.Φ, real_inner_comm (destroy _ (o i) S.Φ), ρ]; simp; /-> ⊢ S.r 0 (fun x => g x * o i x) (f i) - S.r 0 (fun x => g x * f i x) (o i) + (S.r 1 (fun x => g x * o i x) (f i) - S.r 1 (fun x => g x * f i x) (o i)) = S.r 0 (fun x => g x * o i x) (f i) + S.r 1 (fun x => g x * o i x) (f i) - (S.r 0 (fun x => g x * f i x) (o i) + S.r 1 (fun x => g x * f i x) (o i)) -/ ring
include ho hf in
theorem gsq (hg : Rapid g) (c) {y : ℝ} (hy : 1 < y) (p : ι → ℝ) (hp : ∀ i ∈ I, 0 < p i) (h1 : ∑ i ∈ I, 2/p i ≤ 1) :
    2*∑ i ∈ I, (S.ρ (fun x => g x*f i x) (o i)-S.ρ (fun x => g x*o i x) (f i))-y^2/(y-1)*∑ i ∈ I, p i*(∫ x, o i x*o i x)*S.ρ (f i) (f i)
    -y*∑ i ∈ I, ∑ j ∈ I, ((∫ x, f i x*f j x)*S.ρ (o i) (o j)-(∫ x, o i x*o j x)*S.ρ (f i) (f j)) ≤ ∫ x, (∑ i, g (x i)-c)^2*S.ψ x^2 := by
  have y0 := sub_pos.2 hy
  --> y0 : 0 < y - 1
  have a := S.NB I ho hf hg c
  --> a : inner ℝ (S.Nv g c) (S.B I o f - S.B I f o) = ∑ i ∈ I, (S.ρ (fun x => g x * o i x) (f i) - S.ρ (fun x => g x * f i x) (o i))
  have b := mul_le_mul_of_nonneg_left (S.Ble I (f := f) ho p hp h1) (show 0 ≤ y^2/(y-1) by positivity)
  --> b : y ^ 2 / (y - 1) * inner ℝ (S.B I o f) (S.B I o f) ≤ y ^ 2 / (y - 1) * ∑ i ∈ I, (p i * ∫ (x : Space), o i x * o i x) * S.ρ (f i) (f i)
  rw [← S.Nsq hg, ← S.BB I ho hf]; rw [sum_sub_distrib] at a ⊢
  --> a : … = ∑ x ∈ I, S.ρ (fun x_1 => g x_1 * o x x_1) (f x) - ∑ x ∈ I, S.ρ (fun x_1 => g x_1 * f x x_1) (o x)
  --> ⊢ 2 * (∑ x ∈ I, S.ρ (fun x_1 => g x_1 * f x x_1) (o x) - ∑ x ∈ I, S.ρ (fun x_1 => g x_1 * o x x_1) (f x)) - … - y * (inner ℝ (S.B I f o) (S.B I f o) - inner ℝ (S.B I o f) (S.B I o f)) ≤ inner ℝ (S.Nv g c) (S.Nv g c)
  generalize S.B I o f = u at *; generalize S.B I f o = v at *
  --> u : Fock;  b : y ^ 2 / (y - 1) * inner ℝ u u ≤ …;  v : Fock;  a : inner ℝ (S.Nv g c) (u - v) = …
  --> ⊢ … - y * (inner ℝ v v - inner ℝ u u) ≤ inner ℝ (S.Nv g c) (S.Nv g c)
  have d := real_inner_self_nonneg (x := S.Nv g c+(u-v))
  --> d : 0 ≤ inner ℝ (S.Nv g c + (u - v)) (S.Nv g c + (u - v))
  have e := real_inner_self_nonneg (x := u+(y-1) • v)
  --> e : 0 ≤ inner ℝ (u + (y - 1) • v) (u + (y - 1) • v)
  simp only [real_inner_add_add_self, real_inner_sub_sub_self, real_inner_smul_left, real_inner_smul_right] at d e
  --> d : 0 ≤ inner ℝ (S.Nv g c) (S.Nv g c) + 2 * inner ℝ (S.Nv g c) (u - v) + (inner ℝ u u - 2 * inner ℝ u v + inner ℝ v v)
  --> e : 0 ≤ inner ℝ u u + 2 * ((y - 1) * inner ℝ u v) + (y - 1) * ((y - 1) * inner ℝ v v)
  have : (y+1)*inner ℝ u u-2*inner ℝ u v-(y-1)*inner ℝ v v ≤ y^2/(y-1)*inner ℝ u u := by
    rw [div_mul_eq_mul_div, le_div_iff₀ y0]; /-> ⊢ ((y + 1) * inner ℝ u u - 2 * inner ℝ u v - (y - 1) * inner ℝ v v) * (y - 1) ≤ y ^ 2 * inner ℝ u u -/ linarith
  linarith
end St
end

-- Module Md
def Md.Facts : Prop :=
  (∀ «s» : ℕ, «s» < (3 : ℕ) → (∀ «i» : ℕ, «i» < (Numerics.«nO» «s») → ((Numerics.«oL» «s» «i») < (5 : ℕ)))) ∧
  (∀ «s» : ℕ, «s» < (3 : ℕ) → (∀ «n» : ℕ, «n» < (Numerics.«nM» «s») → (((Numerics.«mL» «s» «n») < (4 : ℕ)) ∧ (((1 : ℝ) < (Numerics.«my» «s» «n»)) ∧ ((∀ «i» : ℕ, «i» < … (the rest restates the numerics in Lean)
section
open QM Finset Real Numerics
lemma spc_lt (a) : spc a < 3 := by unfold spc; split_ifs <;> omega
lemma psd_bil {n A} (h : psd n A) {B : ℕ → ℕ → ℝ} (hs : ∀ i j, B i j = B j i) (hB : ∀ c : ℕ → ℝ, 0 ≤ ∑ i ∈ range n, c i*∑ j ∈ range n, c j*B i j) : 0 ≤ ∑ i ∈ range n, ∑ j ∈ range n, A i j*B i j :=
  psd_trace h (fun c => (hB c).trans_eq (by simp only [mul_sum]; exact scg fun _ _ => scg fun _ _ => by ring)) fun _ _ _ _ => hs _ _
noncomputable def FV (s l k : ℕ) (r : ℝ) := Rd (fa s l k) r*R1 (fb s l k) r
@[fun_prop] lemma FV_rapid (s l k) : Rapid (FV s l k) := by unfold FV; /-> ⊢ Rapid fun r => Rd (fa s l k) r * R1 (fb s l k) r -/ fun_prop
lemma mo5_eq (s c b i j) : ip (fun r => Rd i r*R1 b r) (fun r => Rd j r*R1 c r) = mo5 s c b i j := by
  have e i j n e f x y : fH1 s i j n e f x y = mo2 i j n (x+y) := by
    unfold fH1; split_ifs with k; (obtain ⟨a, b, c, d, e⟩ := k; rw [fH, a, b, c, d, if_pos e]); /-> k : ¬(mG s (rmo i) = i ∧ mG s (rmo j) = j ∧ fex s e = x ∧ fex s f = y ∧ rmo j ≤ rmo i ∧ n % 2 = (mL s (rmo i) + mL s (rmo j)) % 2)  ⊢ mo2 i j n (x + y) = mo2 i j n (x + y) -/ rfl
  unfold mo5; split_ifs with h; /-> h : c = 0 ∨ b = 0  ⊢ (ip (fun r => Rd i r * R1 b r) fun r => Rd j r * R1 c r) = mo4 c b i j 2 0 -/ · apply mo4_eq
  --> h : ¬(c = 0 ∨ b = 0)
  --> ⊢ … = ∑ t ∈ range (rlen j), rc j t * ∑ u ∈ range (rlen i), rc i u * fH1 s (b - 1) (c - 1) (2 + rn j t + rn i u) (rix j t) (rix i u) (ra j t) (ra i u)
  rw [not_or] at h
  --> h : ¬c = 0 ∧ ¬b = 0
  refine Eq.trans (I0_cg fun r => ?_) ((mo4_eq (j+1) (i+1) (b-1) (c-1)).trans (by simp [mo4, mo3, e]))
  --> r : ℝ
  --> ⊢ r ^ 2 * ((fun r => Rd i r * R1 b r) r * (fun r => Rd j r * R1 c r) r) = r ^ 2 * ((fun r => Rd (b - 1) r * R1 (i + 1) r) r * (fun r => Rd (c - 1) r * R1 (j + 1) r) r)
  simp [R1, h, mul_comm]
namespace St
variable (S : St) (A : Space)
noncomputable def D (l : ℕ) (f g : ℝ → ℝ) := ∑ m ∈ range (2*l+1), S.ρ (TH A l m f) (TH A l m g)
lemma D_comm (l f g) : S.D A l f g = S.D A l g f := scg fun _ _ => S.ρ_comm _ _
lemma D_sum (l n) (c : ℕ → ℝ) {F : ℕ → ℝ → ℝ} (h : ∀ i, Rapid (F i)) (g) : S.D A l (fun r => ∑ i ∈ range n, c i*F i r) g = ∑ i ∈ range n, c i*S.D A l (F i) g := by
  simp only [D, mul_sum]; rw [sum_comm]; refine scg fun m _ => ?_
  --> m : ℕ;  x✝ : m < 2 * l + 1
  --> ⊢ S.ρ (TH A l m fun r => ∑ i ∈ range n, c i * F i r) (TH A l m g) = ∑ x ∈ range n, c x * S.ρ (TH A l m (F x)) (TH A l m g)
  rw [← S.ρ_sum _ _ (by intro; fun_prop)]; congr 1; ext x; /-> x : Space  ⊢ TH A l m (fun r => ∑ i ∈ range n, c i * F i r) x = ∑ i ∈ range n, c i * TH A l m (F i) x -/ apply TH_sum
lemma D_le (l) {f} (h : Rapid f) : S.D A l f f ≤ 2*(2*l+1)*ip f f := by
  refine (sle (g := fun _ => 2*ip f f) fun m hm => ?_).trans (by simp; /-> ⊢ (2 * ↑l + 1) * (2 * ip f f) ≤ 2 * (2 * ↑l + 1) * ip f f -/ linarith)
  --> m : ℕ;  hm : m < 2 * l + 1  ⊢ S.ρ (TH A l m f) (TH A l m f) ≤ 2 * ip f f
  simpa [TH_on A hm hm h h] using S.ρ_le (TH_rapid A l m h)
noncomputable def fv (L M l m : ℕ) (F : ℕ → ℕ) (x : Space) := ∑ p ∈ CH 5 id, Ga L M l m p.1 p.2*TH A p.1 p.2 (Rd (F p.1)) x
@[fun_prop] lemma fv_rapid (L M l m F) : Rapid (fv A L M l m F) := by unfold fv; /-> ⊢ Rapid fun x => ∑ p ∈ CH 5 id, Ga L M l m p.fst p.snd * TH A p.fst p.snd (Rd (F p.fst)) x -/ fun_prop
section
variable {L l l' m m' : ℕ} (hL : L < 4) (hl : l < 5)
include hL hl
lemma cpl (hl' : l' < 5) (hm : m < 2*l'+1) (G F f) : ∑ M ∈ range (2*L+1), ∑ k ∈ range (2*l+1), Ga L M l k l' m*S.ρ (fun x => TH A L M (Rd G) x*TH A l k (Rd F) x) f = cu L l l'*S.ρ (TH A l' m fun r => Rd F r*Rd G r) f := by
  rw [← sum_product', ← S.ρ_sum _ _ (by intro; /-> i✝ : ℕ × ℕ  ⊢ Rapid fun x => TH A L i✝.1 (Rd G) x * TH A l i✝.2 (Rd F) x -/ fun_prop)]
  --> ⊢ S.ρ (fun x => ∑ i ∈ range (2 * L + 1) ×ˢ range (2 * l + 1), Ga L i.1 l i.2 l' m * (TH A L i.1 (Rd G) x * TH A l i.2 (Rd F) x)) f = …
  have := S.ρ_sum {()} (fun _ => cu L l l') (F := fun _ => TH A l' m fun r => Rd F r*Rd G r) (by intro; fun_prop) f
  --> this : S.ρ (fun x => ∑ i ∈ {()}, cu L l l' * TH A l' m (fun r => Rd F r * Rd G r) x) f = ∑ i ∈ {()}, cu L l l' * S.ρ (TH A l' m fun r => Rd F r * Rd G r) f
  simp only [sum_singleton] at this; rw [← this]; congr 1; ext x
  --> this : S.ρ (fun x => …) f = …;  x : Space  ⊢ … = cu L l l' * TH A l' m (fun r => Rd F r * Rd G r) x
  simp only [TH]; rw [mul_left_comm, ← Ga1 hL hl hl' hm (hat_norm _)]; simp only [sum_product, mul_sum]
  --> ⊢ ∑ x_1 ∈ range (2 * L + 1), ∑ x_2 ∈ range (2 * l + 1), Ga L x_1 l x_2 l' m * (Rd G ‖x - A‖ * Y L x_1 (hat (x - A)) * (Rd F ‖x - A‖ * Y l x_2 (hat (x - A)))) = ∑ x_1 ∈ range (2 * L + 1), ∑ i ∈ range (2 * l + 1), Rd F ‖x - A‖ * Rd G ‖x - A‖ * (Ga L x_1 l i l' m * (Y L x_1 (hat (x - A)) * Y l i (hat (x - A))))
  exact scg fun _ _ => scg fun _ _ => by ring
lemma t0 (G F O) : ∑ m ∈ range (2*l+1), ∑ M ∈ range (2*L+1), S.ρ (fun x => TH A L M (Rd G) x*fv A L M l m F x) (TH A l m O) = ∑ j ∈ range 5, cu L j l*S.D A l (fun r => Rd (F j) r*Rd G r) O := by
  simp only [D, mul_sum]; rw [sum_comm (s := range 5)]; refine scg fun m hm => ?_
  --> m : ℕ;  hm : m < 2 * l + 1
  --> ⊢ … = ∑ x ∈ range 5, cu L x l * S.ρ (TH A l m fun r => Rd (F x) r * Rd G r) (TH A l m O)
  rw [← scg fun j hj => S.cpl A hL hj hl hm G (F j) _, sum_comm]; refine scg fun M _ => ?_
  --> M : ℕ;  x✝ : M < 2 * L + 1
  --> ⊢ … = ∑ x ∈ range 5, ∑ k ∈ range (2 * x + 1), Ga L M x k l m * S.ρ (fun x_1 => TH A L M (Rd G) x_1 * TH A x k (Rd (F x)) x_1) (TH A l m O)
  simp only [fv, mul_sum, mul_left_comm (TH A L M _ _)]; rw [S.ρ_sum _ _ (by intro; fun_prop), sum_CH]; /-> ⊢ ∑ i ∈ range 5, ∑ m_1 ∈ range (2 * id i + 1), Ga L M l m ⟨i, m_1⟩.fst ⟨i, m_1⟩.snd * S.ρ (fun x => TH A L M (Rd G) x * TH A ⟨i, m_1⟩.fst ⟨i, m_1⟩.snd (Rd (F ⟨i, m_1⟩.fst)) x) (TH A l m O) = … -/ simp only [Ga_sw L M l m, id]
lemma t1 (G F O) : ∑ m ∈ range (2*l+1), ∑ M ∈ range (2*L+1), S.ρ (fun x => TH A L M (Rd G) x*TH A l m (Rd O) x) (fv A L M l m F) = ∑ j ∈ range 5, cu L l j*S.D A j (fun r => Rd O r*Rd G r) (Rd (F j)) := by
  unfold fv; simp (disch := intro; fun_prop) only [ρ_sum']
  --> ⊢ ∑ x ∈ range (2 * l + 1), ∑ x_1 ∈ range (2 * L + 1), ∑ i ∈ CH 5 id, Ga L x_1 l x i.fst i.snd * S.ρ (fun x_2 => TH A L x_1 (Rd G) x_2 * TH A l x (Rd O) x_2) (TH A i.fst i.snd (Rd (F i.fst))) = …
  rw [sum_comm]; simp only [sum_comm (t := CH 5 id)]; simp only [sum_CH, D, mul_sum]
  --> ⊢ ∑ x ∈ range 5, ∑ x_1 ∈ range (2 * id x + 1), ∑ x_2 ∈ range (2 * L + 1), ∑ x_3 ∈ range (2 * l + 1), Ga L x_2 l x_3 x x_1 * S.ρ (fun x => TH A L x_2 (Rd G) x * TH A l x_3 (Rd O) x) (TH A x x_1 (Rd (F x))) = ∑ j ∈ range 5, ∑ i ∈ range (2 * j + 1), cu L l j * S.ρ (TH A j i fun r => Rd O r * Rd G r) (TH A j i (Rd (F j)))
  exact scg fun j hj => scg fun k hk => S.cpl A hL hl hj hk _ _ _
lemma t2 (F F') : ∑ m ∈ range (2*l+1), ∑ M ∈ range (2*L+1), S.ρ (fv A L M l m F) (fv A L M l m F') = ∑ j ∈ range 5, cu L l j*S.D A j (Rd (F j)) (Rd (F' j)) := by
  unfold fv; simp (disch := intro; fun_prop) only [ρ_sum]; simp (disch := intro; fun_prop) only [ρ_sum', mul_sum]
  --> ⊢ ∑ x ∈ range (2 * l + 1), ∑ x_1 ∈ range (2 * L + 1), ∑ x_2 ∈ CH 5 id, ∑ i ∈ CH 5 id, Ga L x_1 l x x_2.fst x_2.snd * (Ga L x_1 l x i.fst i.snd * S.ρ (TH A x_2.fst x_2.snd (Rd (F x_2.fst))) (TH A i.fst i.snd (Rd (F' i.fst)))) = …
  rw [sum_comm]; simp only [sum_comm (s := range _) (t := CH 5 id)]; rw [sum_CH]; simp only [D, mul_sum]
  --> ⊢ ∑ x ∈ range 5, ∑ x_1 ∈ range (2 * id x + 1), ∑ x_2 ∈ CH 5 id, ∑ x_3 ∈ range (2 * L + 1), ∑ x_4 ∈ range (2 * l + 1), Ga L x_3 l x_4 x x_1 * (Ga L x_3 l x_4 x_2.fst x_2.snd * S.ρ (TH A x x_1 (Rd (F x))) (TH A x_2.fst x_2.snd (Rd (F' x_2.fst)))) = ∑ j ∈ range 5, ∑ i ∈ range (2 * j + 1), cu L l j * S.ρ (TH A j i (Rd (F j))) (TH A j i (Rd (F' j)))
  refine scg fun j hj => scg fun k hk => Eq.trans (sum_congr rfl fun q hq => ?_) (sum_dl (n := 5) (p := ⟨j,k⟩) (mem_CH.2 ⟨hj, hk⟩) fun q => cu L l j*S.ρ (TH A j k (Rd (F j))) (TH A q.1 q.2 (Rd (F' q.1))))
  --> j : ℕ;  hj : j < 5;  k : ℕ;  hk : k < 2 * id j + 1;  q : (_ : ℕ) × ℕ;  hq : q ∈ CH 5 id
  --> ⊢ ∑ x ∈ range (2 * L + 1), ∑ x_1 ∈ range (2 * l + 1), Ga L x l x_1 j k * (Ga L x l x_1 q.fst q.snd * S.ρ (TH A j k (Rd (F j))) (TH A q.fst q.snd (Rd (F' q.fst)))) = if ⟨j, k⟩.fst = q.fst ∧ ⟨j, k⟩.snd = q.snd then cu L l j * S.ρ (TH A j k (Rd (F j))) (TH A q.fst q.snd (Rd (F' q.fst))) else 0
  simp only [← mul_assoc, ← sum_mul]; rw [Ga2 (c' := q.1) hL hl hj hk (mem_CH.1 hq).2]; /-> ⊢ (if j = q.fst ∧ k = q.snd then cu L l j else 0) * … = if j = q.fst ∧ k = q.snd then … else 0 -/ simp
lemma t3 (hm : m < 2*l+1) (hm' : m' < 2*l'+1) (F F') : ∑ M ∈ range (2*L+1), ∫ x, fv A L M l m F x*fv A L M l' m' F' x = if l = l' ∧ m = m' then ∑ j ∈ range 5, cu L j l*mo2 (F j) (F' j) 2 0 else 0 := by
  unfold fv; simp (disch := intro; fun_prop) only [TH_gram]; simp only [sum_CH, ip_Rd, id]; rw [sum_comm]
  --> ⊢ ∑ y ∈ range 5, ∑ x ∈ range (2 * L + 1), ∑ x_1 ∈ range (2 * y + 1), Ga L x l m y x_1 * Ga L x l' m' y x_1 * mo2 (F y) (F' y) 2 0 = …
  simp only [← sum_mul, Ga_sw L _ l m, Ga_sw L _ l' m']
  --> ⊢ ∑ x ∈ range 5, (∑ i ∈ range (2 * L + 1), ∑ i_1 ∈ range (2 * x + 1), Ga L i x i_1 l m * Ga L i x i_1 l' m') * mo2 (F x) (F' x) 2 0 = …
  rw [scg fun j hj => by rw [Ga2 hL hj hl hm hm']]; /-> ⊢ ∑ i ∈ range 5, (if l = l' ∧ m = m' then cu L i l else 0) * mo2 (F i) (F' i) 2 0 = … -/ split_ifs <;> simp
end
lemma dd {l l'} (f : ℕ → ℕ → ℝ) : ∑ m ∈ range (2*l+1), ∑ k ∈ range (2*l'+1), (if l = l' ∧ m = k then f m k else 0) = if l = l' then ∑ m ∈ range (2*l+1), f m m else 0 := by
  split_ifs with h
  --> h : l = l'  ⊢ … = ∑ m ∈ range (2 * l + 1), f m m
  · subst h; /-> ⊢ (∑ m ∈ range (2 * l + 1), ∑ k ∈ range (2 * l + 1), if l = l ∧ m = k then f m k else 0) = ∑ m ∈ range (2 * l + 1), f m m -/ exact scg fun m hm => by simp [hm]
  --> h : ¬l = l'
  --> ⊢ (∑ m ∈ range (2 * l + 1), ∑ k ∈ range (2 * l' + 1), if l = l' ∧ m = k then f m k else 0) = 0
  · simp [h]
noncomputable def tv (s n i k j t : ℕ) := tw s n i k j t*S.D A (tch s i j t) (fun r => Rd (ta s n i j t) r*R1 (tb s n t) r) (fun r => Rd (tc s n k j t) r*R1 0 r)
lemma mode (h : Md.Facts) {s n} (hs : s < 3) (hn : n < nM s) : ∑ i ∈ range (nO s), ∑ k ∈ range (nO s), ∑ j ∈ range 5, ∑ t ∈ range 4, S.tv A s n i k j t ≤
    ∑ M ∈ range (2*mL s n+1), ∫ x, (∑ i, TH A (mL s n) M (Rd (mG s n)) (x i)-mc s n)^2*S.ψ x^2 := by
  obtain ⟨hL, hy, hp, h1⟩ := h.2.1 s hs n hn
  --> hL : mL s n < 4;  hy : 1 < my s n;  hp : ∀ i < nO s, 0 < mp s n i
  --> h1 : ∑ i ∈ range (nO s), ∑ m ∈ range (2 * oL s i + 1), 2 / mp s n i ≤ 1
  refine le_trans (le_of_eq ?_) (sle fun M _ => S.gsq (CH (nO s) (oL s)) (o := fun p => TH A (oL s p.1) p.2 (Rd (oR s p.1))) (f := fun p => fv A (mL s n) M (oL s p.1) p.2 (mF s n p.1)) (by intro; fun_prop) (by intro; fun_prop) (by fun_prop) _ hy (fun p => mp s n p.1) (fun p q => hp _ (mem_CH.1 q).1) (by rw [sum_CH]; /-> M : ℕ;  x✝ : M < 2 * mL s n + 1  ⊢ ∑ i ∈ range (nO s), ∑ m ∈ range (2 * oL s i + 1), 2 / mp s n ⟨i, m⟩.fst ≤ 1 -/ exact h1))
  simp only [sum_sub_distrib, ← mul_sum]; simp only [sum_comm (s := range _) (t := CH _ _)]
  simp only [← mul_sum, ← sum_mul]
  simp only [sum_CH]
  simp only [mul_sum (range (nO s)), ← sum_sub_distrib (s := range (nO s))]
  refine scg fun i hi => ?_
  --> i : ℕ;  hi : i < nO s  ⊢ (long)
  have hl := h.1 s hs i hi
  --> hl : oL s i < 5  ⊢ (long)
  rw [S.t0 A hL hl, S.t1 A hL hl]
  have e1 : ∑ m ∈ range (2*oL s i+1), mp s n i*(∫ x, TH A (oL s i) m (Rd (oR s i)) x*TH A (oL s i) m (Rd (oR s i)) x)*∑ M ∈ range (2*mL s n+1), S.ρ (fv A (mL s n) M (oL s i) m (mF s n i)) (fv A (mL s n) M (oL s i) m (mF s n i)) = mp s n i*mo2 (oR s i) (oR s i) 2 0*∑ j ∈ range 5, cu (mL s n) (oL s i) j*S.D A j (Rd (mF s n i j)) (Rd (mF s n i j)) := by
    rw [← S.t2 A hL hl, mul_sum]; /-> ⊢ … = ∑ i_1 ∈ range (2 * oL s i + 1), … * ∑ M ∈ range (2 * mL s n + 1), S.ρ (fv A (mL s n) M (oL s i) i_1 (mF s n i)) (fv A (mL s n) M (oL s i) i_1 (mF s n i)) -/ exact scg fun m hm => by rw [TH_on A hm hm (Rd_rapid _) (Rd_rapid _), ip_Rd]; /-> m : ℕ;  hm : m < 2 * oL s i + 1  ⊢ (mp s n i * if oL s i = oL s i ∧ m = m then mo2 (oR s i) (oR s i) 2 0 else 0) * … = … * ∑ M ∈ range (2 * mL s n + 1), S.ρ (fv A (mL s n) M (oL s i) m (mF s n i)) (fv A (mL s n) M (oL s i) m (mF s n i)) -/ simp
  rw [e1]; simp only [sum_comm (s := range (2*oL s i+1)) (t := range (nO s))]
  rw [← sum_sub_distrib (s := range (nO s)), mul_sum (range (nO s)), eq_sub_iff_add_eq, ← sum_add_distrib]
  refine Eq.trans (scg fun k hk => ?_) (sum_ite_eq_of_mem (range (nO s)) i (fun _ => _) (mem_range.2 hi))
  --> k : ℕ;  hk : k < nO s  ⊢ (long)
  rw [scg (n := 2*oL s i+1) fun m hm => scg (n := 2*oL s k+1) fun m' hm' => by rw [t3 A hL hl hm hm', ite_mul, zero_mul], dd]
  rw [scg (n := 2*oL s i+1) fun m hm => scg (n := 2*oL s k+1) fun m' hm' => by rw [TH_on A hm hm' (Rd_rapid _) (Rd_rapid _), ite_mul, zero_mul], dd]
  by_cases e : oL s i = oL s k
  --> e : oL s i = oL s k  ⊢ (long)
  · simp only [← e, if_true, ← mul_sum, S.t2 A hL hl, ip_Rd]; rw [← D]
    by_cases e' : i = k
    --> e' : i = k  ⊢ (long)
    · subst e'; simp [sum_range_succ, tv, tw, tch, ta, tb, tc, R1]; /-> hk : i < nO s;  e : oL s i = oL s i  ⊢ (long) -/ ring
    --> e' : ¬i = k  ⊢ (long)
    · simp [sum_range_succ, tv, tw, tch, ta, tb, tc, R1, e', ← e]; ring
  --> e : ¬oL s i = oL s k  ⊢ (long)
  · have : i ≠ k := by rintro rfl; /-> hk : i < nO s;  e : ¬oL s i = oL s i  ⊢ False -/ exact e rfl
    simp [tv, tw, e, this]
lemma tv_eq (h : Md.Facts) {s} (hs : s < 3) : ∑ n ∈ range (nM s), ∑ i ∈ range (nO s), ∑ k ∈ range (nO s), ∑ j ∈ range 5, ∑ t ∈ range 4, S.tv A s n i k j t = ∑ l ∈ range 5, ∑ a ∈ range (nf s l), ∑ b ∈ range (nf s l), tC s l a b*S.D A l (FV s l a) (FV s l b) := by
  have c {n} {f : ℕ → ℝ} {g : ℕ → ℕ → ℕ → ℕ → ℝ} (e : ∀ i < n, f i = ∑ l ∈ range 5, ∑ a ∈ range (nf s l), ∑ b ∈ range (nf s l), g l a b i*S.D A l (FV s l a) (FV s l b)) : ∑ i ∈ range n, f i = ∑ l ∈ range 5, ∑ a ∈ range (nf s l), ∑ b ∈ range (nf s l), (∑ i ∈ range n, g l a b i)*S.D A l (FV s l a) (FV s l b) := by
    rw [scg e]; simp only [sum_mul]; rw [sum_comm]; refine scg fun _ _ => ?_; rw [sum_comm]; /-> x✝ : x✝¹ < 5  ⊢ ∑ y ∈ range (nf s x✝¹), ∑ x ∈ range n, ∑ b ∈ range (nf s x✝¹), g x✝¹ y b x * S.D A x✝¹ (FV s x✝¹ y) (FV s x✝¹ b) = ∑ x ∈ range (nf s x✝¹), ∑ x_1 ∈ range (nf s x✝¹), ∑ i ∈ range n, g x✝¹ x x_1 i * S.D A x✝¹ (FV s x✝¹ x) (FV s x✝¹ x_1) -/ exact scg fun _ _ => sum_comm
  unfold tC; refine c fun n hn => c fun i hi => c fun k hk => c fun j hj => c fun t ht => ?_
  --> n : ℕ;  hn : n < nM s;  i : ℕ;  hi : i < nO s;  k : ℕ;  hk : k < nO s;  j : ℕ;  hj : j < 5;  t : ℕ
  --> ht : t < 4
  --> ⊢ S.tv A s n i k j t = ∑ l ∈ range 5, ∑ a ∈ range (nf s l), ∑ b ∈ range (nf s l), (if i2 s n i k j t = b ∧ i1 s n i k j t = a ∧ tch s i j t = l then tw s n i k j t else 0) * S.D A l (FV s l a) (FV s l b)
  have hl := h.1 s hs i hi
  --> hl : oL s i < 5
  rcases h.2.2.1 s hs n hn i hi k hk j hj t ht with e | ⟨a, b, e1, e2, e3, e4⟩
  --> e : tw s n i k j t = 0
  · simp [tv, e]
  --> a : i1 s n i k j t < nf s (tch s i j t);  b : i2 s n i k j t < nf s (tch s i j t)
  --> e1 : fa s (tch s i j t) (i1 s n i k j t) = ta s n i j t
  --> e2 : fb s (tch s i j t) (i1 s n i k j t) = tb s n t
  --> e3 : fa s (tch s i j t) (i2 s n i k j t) = tc s n k j t;  e4 : fb s (tch s i j t) (i2 s n i k j t) = 0
  · rw [sum_eq_single_of_mem (tch s i j t) (by unfold tch; split_ifs <;> simpa) (fun l _ e => by simp [e.symm])]
    --> ⊢ S.tv A s n i k j t = ∑ a ∈ range (nf s (tch s i j t)), ∑ b ∈ range (nf s (tch s i j t)), (if i2 s n i k j t = b ∧ i1 s n i k j t = a ∧ tch s i j t = tch s i j t then tw s n i k j t else 0) * S.D A (tch s i j t) (FV s (tch s i j t) a) (FV s (tch s i j t) b)
    simp [ite_and, a, b]; unfold FV; /-> ⊢ S.tv A s n i k j t = tw s n i k j t * S.D A (tch s i j t) (fun r => Rd (fa s (tch s i j t) (i1 s n i k j t)) r * R1 (fb s (tch s i j t) (i1 s n i k j t)) r) fun r => Rd (fa s (tch s i j t) (i2 s n i k j t)) r * R1 (fb s (tch s i j t) (i2 s n i k j t)) r -/ rw [e1, e2, e3, e4, tv]
theorem modes (h : Md.Facts) {s} (hs : s < 3) : 2*∑ l ∈ range 5, (∑ q ∈ range (nq s l), mw s l q*S.D A l (fun r => ∑ b ∈ range (nb s l), mv s l q b*FV s l b r) (fun r => ∑ b ∈ range (nb s l), mv s l q b*FV s l b r)-mloss s l) ≤
    ∑ n ∈ range (nM s), ∑ M ∈ range (2*mL s n+1), ∫ x, (∑ i, TH A (mL s n) M (Rd (mG s n)) (x i)-mc s n)^2*S.ψ x^2 := by
  refine le_trans ?_ (sle fun n hn => S.mode A h hs hn)
  --> ⊢ … ≤ ∑ i ∈ range (nM s), ∑ i_1 ∈ range (nO s), ∑ k ∈ range (nO s), ∑ j ∈ range 5, ∑ t ∈ range 4, S.tv A s i i_1 k j t
  rw [S.tv_eq A h hs, mul_sum]; refine sle fun l hl => ?_
  --> l : ℕ;  hl : l < 5
  --> ⊢ 2 * … ≤ ∑ a ∈ range (nf s l), ∑ b ∈ range (nf s l), tC s l a b * S.D A l (FV s l a) (FV s l b)
  have q (c : ℕ → ℝ) : S.D A l (fun r => ∑ b ∈ range (nf s l), c b*FV s l b r) (fun r => ∑ b ∈ range (nf s l), c b*FV s l b r) = ∑ a ∈ range (nf s l), c a*∑ b ∈ range (nf s l), c b*S.D A l (FV s l a) (FV s l b) := by
    rw [S.D_sum A _ _ _ (FV_rapid s l)]; refine scg fun a _ => ?_
    --> a : ℕ;  x✝ : a < nf s l  ⊢ (c a * S.D A l (FV s l a) …) = …
    rw [D_comm, S.D_sum A _ _ _ (FV_rapid s l)]; /-> ⊢ c a * ∑ i ∈ range (nf s l), c i * S.D A l (FV s l i) (FV s l a) = … -/ simp only [D_comm]
  have p := psd_bil (B := fun a b => S.D A l (FV s l a) (FV s l b)) (h.2.2.2.1 s hs l hl) (fun _ _ => S.D_comm _ _ _ _) fun c => by rw [← q]; /-> c : ℕ → ℝ  ⊢ 0 ≤ S.D A l (fun r => ∑ b ∈ range (nf s l), c b * FV s l b r) fun r => ∑ b ∈ range (nf s l), c b * FV s l b r -/ exact sum_nonneg fun _ _ => S.ρ_nn _
  --> p : 0 ≤ ∑ i ∈ range (nf s l), ∑ j ∈ range (nf s l), (tC s l i j - ∑ q ∈ range (nq s l), 2 * mw s l q * (mv1 s l q i * mv1 s l q j) + ∑ q ∈ range (nf s l), 2 * (mz s l q i * mz s l q j)) * S.D A l (FV s l i) (FV s l j)
  have w n (u : ℕ → ℝ) (c : ℕ → ℕ → ℝ) : ∑ a ∈ range (nf s l), ∑ b ∈ range (nf s l), (∑ q ∈ range n, u q*(c q a*c q b))*S.D A l (FV s l a) (FV s l b) = ∑ k ∈ range n, u k*S.D A l (fun r => ∑ b ∈ range (nf s l), c k b*FV s l b r) (fun r => ∑ b ∈ range (nf s l), c k b*FV s l b r) := by
    simp only [q, mul_sum, sum_mul]; rw [sum_comm (s := range n)]; refine scg fun _ _ => ?_; rw [sum_comm]; /-> x✝ : x✝¹ < nf s l  ⊢ ∑ y ∈ range n, ∑ x ∈ range (nf s l), u y * (c y x✝¹ * c y x) * S.D A l (FV s l x✝¹) (FV s l x) = ∑ x ∈ range n, ∑ i ∈ range (nf s l), u x * (c x x✝¹ * (c x i * S.D A l (FV s l x✝¹) (FV s l i))) -/ exact scg fun _ _ => scg fun _ _ => by ring
  have v k r : ∑ b ∈ range (nf s l), mv1 s l k b*FV s l b r = ∑ b ∈ range (nb s l), mv s l k b*FV s l b r := by
    rw [nf, sum_range_add]; simp [mv1]; /-> ⊢ (∑ x ∈ range (nb s l), if x < nb s l then mv s l k x * FV s l x r else 0) = … -/ exact scg fun b hb => if_pos hb
  simp only [add_mul, sub_mul, sum_add_distrib, sum_sub_distrib, w, v] at p; simp only [mul_assoc, ← mul_sum] at p
  --> p : 0 ≤ (∑ x ∈ range (nf s l), ∑ x_1 ∈ range (nf s l), tC s l x x_1 * S.D A l (FV s l x) (FV s l x_1) - 2 * ∑ i ∈ range (nq s l), mw s l i * S.D A l (fun r => ∑ b ∈ range (nb s l), mv s l i b * FV s l b r) fun r => ∑ b ∈ range (nb s l), mv s l i b * FV s l b r) + 2 * ∑ i ∈ range (nf s l), S.D A l (fun r => ∑ b ∈ range (nf s l), mz s l i b * FV s l b r) fun r => ∑ b ∈ range (nf s l), mz s l i b * FV s l b r
  have : ∑ k ∈ range (nf s l), S.D A l (fun r => ∑ b ∈ range (nf s l), mz s l k b*FV s l b r) (fun r => ∑ b ∈ range (nf s l), mz s l k b*FV s l b r) ≤ mloss s l := by
    refine sle fun k _ => (S.D_le A l (by fun_prop)).trans_eq ?_
    --> k : ℕ;  x✝ : k < nf s l
    --> ⊢ (2 * (2 * ↑l + 1) * ip … …) = 2 * (2 * ↑l + 1) * ∑ a ∈ range (nf s l), mz s l k a * ∑ b ∈ range (nf s l), mz s l k b * fG s l a b
    rw [ip_sum _ _ (FV_rapid s l) (by fun_prop)]; congr 1; refine scg fun a ha => ?_
    --> a : ℕ;  ha : a < nf s l  ⊢ (mz s l k a * ip (FV s l a) …) = …
    rw [ip_comm, ip_sum _ _ (FV_rapid s l) (by fun_prop)]; congr 1; refine scg fun b hb => ?_
    --> b : ℕ;  hb : b < nf s l  ⊢ mz s l k b * ip (FV s l b) (FV s l a) = mz s l k b * fG s l a b
    congr 1; unfold fG fG0; by_cases e : b ≤ a
    --> e : b ≤ a
    --> ⊢ ip (FV s l b) (FV s l a) = if b ≤ a then if b ≤ a ∧ a < nf s l then mo5 s (fb s l b) (fb s l a) (fa s l a) (fa s l b) else 0 else if a ≤ b ∧ b < nf s l then mo5 s (fb s l a) (fb s l b) (fa s l b) (fa s l a) else 0
    · rw [if_pos e, if_pos ⟨e, ha⟩, ip_comm]; /-> ⊢ ip (FV s l a) (FV s l b) = mo5 s (fb s l b) (fb s l a) (fa s l a) (fa s l b) -/ apply mo5_eq
    --> e : ¬b ≤ a
    --> ⊢ ip (FV s l b) (FV s l a) = if b ≤ a then if b ≤ a ∧ a < nf s l then mo5 s (fb s l b) (fb s l a) (fa s l a) (fa s l b) else 0 else if a ≤ b ∧ b < nf s l then mo5 s (fb s l a) (fb s l b) (fa s l b) (fa s l a) else 0
    · rw [if_neg e, if_pos ⟨by omega, hb⟩]; /-> ⊢ ip (FV s l b) (FV s l a) = mo5 s (fb s l a) (fb s l b) (fa s l b) (fa s l a) -/ apply mo5_eq
  linarith
end St
end

-- Module Mat
def Mat.Facts : Prop :=
  (∀ «p» : ℕ, «p» < Numerics.«ng» → (((Numerics.«gl» «p») < (5 : ℕ)) ∧ ((Numerics.«gm» «p») < (((2 : ℕ) * (Numerics.«gl» «p»)) + (1 : ℕ))))) ∧
  True
section
open QM Finset Real Numerics
lemma se_pos (i) : 0 < se i := lt_max_of_lt_right (by norm_num)
noncomputable def cg (i a b c : ℕ) := gto (se i) (pt (sa i)) ![a,b,c]
@[fun_prop] lemma cg_trial (i a b c) : Trial (cg i a b c) := by have := se_pos i; unfold cg; /-> this : 0 < se i  ⊢ Trial (gto (se i) (pt (sa i)) ![a, b, c]) -/ fun_prop (disch := assumption)
noncomputable def χ (p : ℕ) (x : Space) := Y (gl p) (gm p) (x-pt (sa (gs p)))*exp (-se (gs p)*‖x-pt (sa (gs p))‖^2)
@[fun_prop] lemma χ_trial (p) : Trial (χ p) := by have := se_pos (gs p); unfold χ Y; /-> this : 0 < se (gs p)  ⊢ Trial fun x => solidHarmonic (gl p) (↑(gm p) - ↑(gl p)) (x - pt (sa (gs p))) * rexp (-se (gs p) * ‖x - pt (sa (gs p))‖ ^ 2) -/ fun_prop (disch := assumption)
noncomputable def ℓ (p : ℕ) (x : Space) := (ea p-eb p*‖x-pt (sa (gs p))‖^2)*χ p x
@[fun_prop] lemma ℓ_rapid (p) : Rapid (ℓ p) := by unfold ℓ; /-> ⊢ Rapid fun x => (ea p - eb p * ‖x - pt (sa (gs p))‖ ^ 2) * χ p x -/ fun_prop
noncomputable def UT (x : Space) := ∑ c ∈ range 19, (1+sS (spc c))*UA (spc c) (pt c) x
@[fun_prop] lemma UT_slow : Slow UT := by unfold UT; /-> ⊢ Slow fun x => ∑ c ∈ range 19, (1 + sS (spc c)) * UA (spc c) (pt c) x -/ fun_prop
namespace Mt
lemma oo_eq (i a b c j d e f) : ∫ x, cg i a b c x*cg j d e f x = oo i a b c j d e f := by
  unfold cg; rw [gto_overlap (add_pos (se_pos i) (se_pos j)), Fin.prod_univ_three]
  --> ⊢ qm_overlap (se i) ((pt (sa i)).ofLp 0) (![a, b, c] 0) (se j) ((pt (sa j)).ofLp 0) (![d, e, f] 0) * qm_overlap (se i) ((pt (sa i)).ofLp 1) (![a, b, c] 1) (se j) ((pt (sa j)).ofLp 1) (![d, e, f] 1) * qm_overlap (se i) ((pt (sa i)).ofLp 2) (![a, b, c] 2) (se j) ((pt (sa j)).ofLp 2) (![d, e, f] 2) = oo i a b c j d e f
  have : ov = ov0 := by ext; unfold ov ov1; /-> ⊢ (if x✝¹ ≤ sl x✝⁴ + 2 ∧ x✝ ≤ sl x✝³ + 2 ∧ (x✝³ ≤ x✝⁴ ∨ x✝ ≤ sl x✝³) then if x✝¹ ≤ sl x✝⁴ + 2 ∧ x✝ ≤ sl x✝³ + 2 ∧ (x✝³ ≤ x✝⁴ ∨ x✝ ≤ sl x✝³) then ov0 x✝⁴ x✝³ x✝² x✝¹ x✝ else 0 else ov0 x✝⁴ x✝³ x✝² x✝¹ x✝) = ov0 x✝⁴ x✝³ x✝² x✝¹ x✝ -/ split_ifs <;> rfl
  rw [oo, this]; /-> ⊢ … = ov0 i j 0 a d * ov0 i j 1 b e * ov0 i j 2 c f -/ rfl
lemma rec1 {N : ℕ} {x : ℝ} {m w : ℕ → ℝ} {R : ℕ → ℕ → ℝ} {B : ℕ → ℝ} (h : ∀ t n, R t n = if t = 0 then B n else x*R (t-1) (n+1)+if t = 1 then 0 else (t-1:ℕ)*R (t-2) (n+1))
    (hB : ∀ n, B n = ∑ g ∈ range N, (-2*m g)^n*w g) (t n) : R t n = ∑ g ∈ range N, (-2*m g)^n*(qm_gauss_derivative t (m g) x*w g) := by
  induction t using Nat.strong_induction_on generalizing n with | _ t ih =>
  --> ih : ∀ m_1 < t, ∀ (n : ℕ), R m_1 n = ∑ g ∈ range N, (-2 * m g) ^ n * (qm_gauss_derivative m_1 (m g) x * w g)
  rw [h]; split_ifs with a b
  --> a : t = 0  ⊢ B n = ∑ g ∈ range N, (-2 * m g) ^ n * (qm_gauss_derivative t (m g) x * w g)
  · rw [hB]; /-> ⊢ ∑ g ∈ range N, (-2 * m g) ^ n * w g = ∑ g ∈ range N, (-2 * m g) ^ n * (qm_gauss_derivative t (m g) x * w g) -/ exact scg fun _ _ => by rw [qm_gauss_derivative, if_pos a, one_mul]
  --> a : ¬t = 0;  b : t = 1
  --> ⊢ x * R (t - 1) (n + 1) + 0 = ∑ g ∈ range N, (-2 * m g) ^ n * (qm_gauss_derivative t (m g) x * w g)
  · subst b; rw [ih _ (by omega), add_zero, mul_sum]; /-> ih : ∀ m_1 < 1, ∀ (n : ℕ), R m_1 n = ∑ g ∈ range N, (-2 * m g) ^ n * (qm_gauss_derivative m_1 (m g) x * w g);  a : ¬1 = 0  ⊢ ∑ i ∈ range N, x * ((-2 * m i) ^ (n + 1) * (qm_gauss_derivative (1 - 1) (m i) x * w i)) = ∑ g ∈ range N, (-2 * m g) ^ n * (qm_gauss_derivative 1 (m g) x * w g) -/ exact scg fun _ _ => by rw [qm_gauss_derivative.eq_1 1, qm_gauss_derivative.eq_1 (1-1)]; simp; /-> x✝ : x✝¹ < N  ⊢ x * ((-(2 * m x✝¹)) ^ (n + 1) * w x✝¹) = -((-(2 * m x✝¹)) ^ n * (2 * m x✝¹ * x * w x✝¹)) -/ ring
  --> a : ¬t = 0;  b : ¬t = 1  ⊢ x * R (t - 1) (n + 1) + ↑(t - 1) * R (t - 2) (n + 1) = …
  · rw [ih _ (by omega), ih _ (by omega), mul_sum, mul_sum, ← sum_add_distrib]; /-> ⊢ ∑ x_1 ∈ range N, (x * ((-2 * m x_1) ^ (n + 1) * (qm_gauss_derivative (t - 1) (m x_1) x * w x_1)) + ↑(t - 1) * ((-2 * m x_1) ^ (n + 1) * (qm_gauss_derivative (t - 2) (m x_1) x * w x_1))) = … -/ exact scg fun _ _ => by rw [qm_gauss_derivative.eq_1 t, if_neg a, if_neg b]; /-> x✝ : x✝¹ < N  ⊢ x * ((-2 * m x✝¹) ^ (n + 1) * (qm_gauss_derivative (t - 1) (m x✝¹) x * w x✝¹)) + ↑(t - 1) * ((-2 * m x✝¹) ^ (n + 1) * (qm_gauss_derivative (t - 2) (m x✝¹) x * w x✝¹)) = (-2 * m x✝¹) ^ n * (-2 * m x✝¹ * (x * qm_gauss_derivative (t - 1) (m x✝¹) x + ↑(t - 1) * qm_gauss_derivative (t - 2) (m x✝¹) x) * w x✝¹) -/ ring
noncomputable def hg (i j t u v : ℕ) (x : Space) := hermiteGauss (se i+se j) ![t,u,v] (productCentre (se i) (pt (sa i)) (se j) (pt (sa j))-x)
@[fun_prop] lemma hg_trial (i j t u v) : Trial (hg i j t u v) := by have := add_pos (se_pos i) (se_pos j); unfold hg; /-> this : 0 < se i + se j  ⊢ Trial fun x => hermiteGauss (se i + se j) ![t, u, v] (productCentre (se i) (pt (sa i)) (se j) (pt (sa j)) - x) -/ fun_prop (disch := assumption)
lemma rz_eq (i j c t u v) : ∫ x, UA (spc c) (pt c) x*hg i j t u v x = rz i j c t u v 0 := by
  have sl g : Slow fun x : Space => exp (-ub (spc c) g*‖x-pt c‖^2) := .of_bounded (by fun_prop) 1 fun x => by
    --> g : ℕ;  x : Space  ⊢ |rexp (-ub (spc c) g * ‖x - pt c‖ ^ 2)| ≤ 1
    rw [abs_exp, exp_le_one_iff]; /-> ⊢ -ub (spc c) g * ‖x - pt c‖ ^ 2 ≤ 0 -/ nlinarith [ub_nn (spc c) g, sq_nonneg ‖x-pt c‖]
  have k (f : Space → ℝ) (_ : Slow f) (a : ℝ) : Integrable fun x => a*(f x*hg i j t u v x) := by fun_prop
  simp only [UA, GS, sum_mul, mul_assoc]; rw [integral_finsetSum _ fun g _ => k _ (sl g) _]
  --> ⊢ ∑ i_1 ∈ range (nt (spc c) + 1), ∫ (a : Space), uc (spc c) i_1 * (rexp (-ub (spc c) i_1 * ‖a - pt c‖ ^ 2) * hg i j t u v a) = rz i j c t u v 0
  have f : ff = ff0 := by ext; unfold ff ff1; /-> ⊢ (if x✝ ≤ Numerics.sl x✝³ + Numerics.sl x✝² ∧ (x✝² ≤ x✝³ ∨ x✝¹ = sa x✝³) then if x✝ ≤ Numerics.sl x✝³ + Numerics.sl x✝² ∧ (x✝² ≤ x✝³ ∨ x✝¹ = sa x✝³) then ff0 x✝³ x✝² x✝¹ x✝ else 0 else ff0 x✝³ x✝² x✝¹ x✝) = ff0 x✝³ x✝² x✝¹ x✝ -/ split_ifs <;> rfl
  have e n : ff i j c n = ∑ g ∈ range (nt (spc c)+1), (-2*((se i+se j)*ub (spc c) g/(se i+se j+ub (spc c) g)))^n*(uc (spc c) g*ff2 (se i+se j) (ub (spc c) g) (pq i j c 0*pq i j c 0+pq i j c 1*pq i j c 1+pq i j c 2*pq i j c 2) 0) := by
    rw [f]; /-> ⊢ ff0 i j c n = … -/ exact scg fun _ _ => by simp only [ff2, pow_zero, one_mul]; /-> x✝ : x✝¹ < nt (spc c) + 1  ⊢ (long) -/ ac_rfl
  have e := rec1 (rx.eq_1 i j c) e t
  --> e : ∀ (n : ℕ), rx i j c t n = ∑ g ∈ range (nt (spc c) + 1), … * (qm_gauss_derivative t ((se i + se j) * ub (spc c) g / (se i + se j + ub (spc c) g)) (pq i j c 0) * …)
  have e := rec1 (ry.eq_1 i j c t) e u
  --> e : ∀ (n : ℕ), ry i j c t u n = ∑ g ∈ range (nt (spc c) + 1), … * (qm_gauss_derivative u … (pq i j c 1) * (qm_gauss_derivative t ((se i + se j) * ub (spc c) g / (se i + se j + ub (spc c) g)) (pq i j c 0) * …))
  rw [rec1 (rz.eq_1 i j c t u) e]; refine scg fun g _ => ?_
  --> g : ℕ;  x✝ : g < nt (spc c) + 1  ⊢ (long)
  unfold hg; rw [integral_const_mul, hermiteGauss_gaussian (add_pos (se_pos i) (se_pos j)) (ub_nn _ _), hermiteGauss, Fin.prod_univ_three, nsq]
  have (k : Fin 3) : (productCentre (se i) (pt (sa i)) (se j) (pt (sa j))-pt c) k = pq i j c k := by simp [productCentre, pq, pt_apply]
  simp only [this]; simp [ff2, sq]; ring
lemma rr_eq : rr = rr0 := by ext; unfold rr; split_ifs with k; (obtain ⟨a, b, c, e⟩ := k; rw [rr1, a, b, c, if_pos e]); /-> x✝⁵ x✝⁴ x✝³ x✝² x✝¹ x✝ : ℕ;  k : ¬(hpw (hix x✝² x✝¹ x✝) 0 = x✝² ∧ hpw (hix x✝² x✝¹ x✝) 1 = x✝¹ ∧ hpw (hix x✝² x✝¹ x✝) 2 = x✝ ∧ x✝² + x✝¹ + x✝ ≤ sl x✝⁴ + sl x✝³ ∧ (x✝⁵ = 0 ∨ x✝³ ≤ x✝⁴))  ⊢ rr0 x✝⁵ x✝⁴ x✝³ x✝² x✝¹ x✝ = rr0 x✝⁵ x✝⁴ x✝³ x✝² x✝¹ x✝ -/ rfl
lemma lapY {H : Space → ℝ} {l : ℕ} (s : ContDiff ℝ (⊤:ℕ∞) H) (a : ℝ) (A x : Space) (e : ∑ k, (x-A) k*pd (unit k) H (x-A) = l*H (x-A)) (z : lap H (x-A) = 0) :
    lap (fun x => H (x-A)*exp (-a*‖x-A‖^2)) x = (4*a^2*‖x-A‖^2-2*a*(2*l+3))*(H (x-A)*exp (-a*‖x-A‖^2)) := by
  have d : Differentiable ℝ H := s.differentiable (by simp)
  have d' v : Differentiable ℝ (pd v H) := ((s.fderiv_right (m := 1) (WithTop.coe_le_coe.2 le_top)).clm_apply contDiff_const).differentiable one_ne_zero
  have n : Differentiable ℝ fun x : Space => ‖x-A‖^2 := Differentiable.norm_sq ℝ (by fun_prop)
  have st {f : Space → ℝ} (hf : Differentiable ℝ f) k : pd (unit k) (fun x => f x*exp (-a*‖x-A‖^2)) = fun x => (pd (unit k) f x-2*a*(x k-A k)*f x)*exp (-a*‖x-A‖^2) := by
    ext x; rw [pd_mul (hf x) ((n x).const_mul _).exp, pd_exp ((n x).const_mul _), pd_const_mul, pd_norm_sq]; /-> e : ∑ k, (x✝ - A).ofLp k * pd (unit k) H (x✝ - A) = ↑l * H (x✝ - A);  z : lap H (x✝ - A) = 0  ⊢ pd (unit k) f x * rexp (-a * ‖x - A‖ ^ 2) + f x * (rexp (-a * ‖x - A‖ ^ 2) * (-a * (2 * (x.ofLp k - A.ofLp k)))) = … -/ ring
  have t k : pd (unit k) (pd (unit k) fun x => H (x-A)*exp (-a*‖x-A‖^2)) x = (pd (unit k) (pd (unit k) H) (x-A)-4*a*(x k-A k)*pd (unit k) H (x-A)+(4*a^2*(x k-A k)^2-2*a)*H (x-A))*exp (-a*‖x-A‖^2) := by
    rw [st (by fun_prop)]; simp only [pd_translate (f := H)]
    --> ⊢ pd (unit k) (fun x => (pd (unit k) H (x - A) - 2 * a * (x.ofLp k - A.ofLp k) * H (x - A)) * rexp (-a * ‖x - A‖ ^ 2)) x = …
    have := d' (unit k); generalize hG : pd (unit k) H = G at *
    --> G : Space → ℝ;  hG : pd (unit k) H = G;  this : Differentiable ℝ G
    --> ⊢ pd (unit k) (fun x => (G (x - A) - …) * rexp (-a * ‖x - A‖ ^ 2)) x = (pd (unit k) G (x - A) - 4 * a * (x.ofLp k - A.ofLp k) * G (x - A) + …) * rexp (-a * ‖x - A‖ ^ 2)
    rw [st (by fun_prop)]; simp (disch := fun_prop) only [pd_sub, pd_mul, pd_const, pd_coord, pd_translate (f := H), pd_translate (f := G), hG]
    --> ⊢ (pd (unit k) G (x - A) - (((0 * a + 2 * 0) * (x.ofLp k - A.ofLp k) + 2 * a * ((if True then 1 else 0) - 0)) * H (x - A) + 2 * a * (x.ofLp k - A.ofLp k) * G (x - A)) - 2 * a * (x.ofLp k - A.ofLp k) * …) * rexp (-a * ‖x - A‖ ^ 2) = …
    simp [unit]; /-> ⊢ pd (EuclideanSpace.single k 1) G (x - A) - (2 * a * H (x - A) + …) - … = pd (EuclideanSpace.single k 1) G (x - A) - … + … -/ ring
  simp only [lap, t, Fin.sum_univ_three, nsq (x-A), PiLp.sub_apply] at e z ⊢
  --> e : (x.ofLp 0 - A.ofLp 0) * pd (unit 0) H (x - A) + (x.ofLp 1 - A.ofLp 1) * pd (unit 1) H (x - A) + (x.ofLp 2 - A.ofLp 2) * pd (unit 2) H (x - A) = ↑l * H (x - A)
  --> z : pd (unit 0) (pd (unit 0) H) (x - A) + pd (unit 1) (pd (unit 1) H) (x - A) + pd (unit 2) (pd (unit 2) H) (x - A) = 0
  --> ⊢ (long)
  linear_combination exp (-a*((x 0-A 0)^2+(x 1-A 1)^2+(x 2-A 2)^2))*(z-4*a*e)
variable (h : Mat.Facts) {p q : ℕ} (hp : p < ng) (hq : q < ng) {f : Space → ℝ}
include h hp
lemma green (hf : Trial f) : form₁ (fun _ => kapp) (χ p) f = ∫ x, ℓ p x*f x := by
  refine green₁ [] (by fun_prop) (χ_trial p) hf (by fun_prop) (fun x _ => ContDiff.contDiffAt ?_) fun x _ => ?_
  --> x : Space;  x✝ : x ∉ []  ⊢ ContDiff ℝ 2 (χ p)
  · exact (((contDiff_solidHarmonic _ _).of_le (WithTop.coe_le_coe.2 le_top)).comp (by fun_prop)).mul (contDiff_const.mul (ContDiff.norm_sq ℝ (by fun_prop))).exp
  --> x : Space;  x✝ : x ∉ []  ⊢ -lap (χ p) x / 2 + kapp * χ p x = ℓ p x
  · unfold ℓ χ Y; rw [lapY (contDiff_solidHarmonic _ _) _ _ _ (pd_solidHarmonic (mI (h.1 p hp).2) _) (lap_solidHarmonic _ _ _), ea, eb]; ring
lemma χ_eq (x) : χ p x = ∑ t ∈ range (hl (gl p) (gm p)), hc (gl p) (gm p) t*cg (gs p) (gx p t 0) (gx p t 1) (gx p t 2) x := by
  rw [χ, Y_cart (h.1 p hp).1 (h.1 p hp).2, sum_mul]; /-> ⊢ ∑ i ∈ range (hl (gl p) (gm p)), hc (gl p) (gm p) i * ((x - pt (sa (gs p))).ofLp 0 ^ hx (gl p) (gm p) i 0 * (x - pt (sa (gs p))).ofLp 1 ^ hx (gl p) (gm p) i 1 * (x - pt (sa (gs p))).ofLp 2 ^ hx (gl p) (gm p) i 2) * rexp (-se (gs p) * ‖x - pt (sa (gs p))‖ ^ 2) = … -/ exact scg fun _ _ => by simp [cg, gto, Fin.prod_univ_three, gx, mul_assoc]
lemma χ_int (hf : Weight f) : ∫ x, f x*χ p x = ∑ t ∈ range (hl (gl p) (gm p)), hc (gl p) (gm p) t*∫ x, f x*cg (gs p) (gx p t 0) (gx p t 1) (gx p t 2) x := by
  simp only [χ_eq h hp, mul_sum, mul_left_comm (f _)]; /-> ⊢ ∫ (x : Space), ∑ x_1 ∈ range (hl (gl p) (gm p)), hc (gl p) (gm p) x_1 * (f x * cg (gs p) (gx p x_1 0) (gx p x_1 1) (gx p x_1 2) x) = … -/ isplit
lemma ℓ_int (hf : Rapid f) : ∫ x, ℓ p x*f x = ∑ t ∈ range (hl (gl p) (gm p)), hc (gl p) (gm p) t*(ea p*(∫ x, cg (gs p) (gx p t 0) (gx p t 1) (gx p t 2) x*f x)-eb p*((∫ x, cg (gs p) (gx p t 0+2) (gx p t 1) (gx p t 2) x*f x)+(∫ x, cg (gs p) (gx p t 0) (gx p t 1+2) (gx p t 2) x*f x)+∫ x, cg (gs p) (gx p t 0) (gx p t 1) (gx p t 2+2) x*f x)) := by
  simp (disch := fun_prop) only [← integral_add, ← integral_sub, ← integral_const_mul, ← integral_finsetSum]
  --> ⊢ ∫ (x : Space), ℓ p x * f x = ∫ (a : Space), ∑ i ∈ range (hl (gl p) (gm p)), hc (gl p) (gm p) i * (ea p * (cg (gs p) (gx p i 0) (gx p i 1) (gx p i 2) a * f a) - eb p * (cg (gs p) (gx p i 0 + 2) (gx p i 1) (gx p i 2) a * f a + cg (gs p) (gx p i 0) (gx p i 1 + 2) (gx p i 2) a * f a + cg (gs p) (gx p i 0) (gx p i 1) (gx p i 2 + 2) a * f a))
  refine icg fun x => ?_; rw [ℓ, χ_eq h hp, nsq, mul_sum, sum_mul]; exact scg fun _ _ => by simp [cg, gto, Fin.prod_univ_three]; /-> x : Space;  x✝ : x✝¹ < hl (gl p) (gm p)  ⊢ (long) -/ ring
lemma eo_eq (j d e f) : ∫ x, ℓ p x*cg j d e f x = eo p j d e f := by rw [ℓ_int h hp (by fun_prop)]; /-> ⊢ ∑ t ∈ range (hl (gl p) (gm p)), hc (gl p) (gm p) t * ((ea p * ∫ (x : Space), cg (gs p) (gx p t 0) (gx p t 1) (gx p t 2) x * cg j d e f x) - eb p * (((∫ (x : Space), cg (gs p) (gx p t 0 + 2) (gx p t 1) (gx p t 2) x * cg j d e f x) + ∫ (x : Space), cg (gs p) (gx p t 0) (gx p t 1 + 2) (gx p t 2) x * cg j d e f x) + ∫ (x : Space), cg (gs p) (gx p t 0) (gx p t 1) (gx p t 2 + 2) x * cg j d e f x)) = eo p j d e f -/ simp only [oo_eq, eo]
include hq
lemma em_eq : ∫ x, ℓ p x*χ q x = emat p q := by rw [χ_int h hq (by fun_prop)]; /-> ⊢ ∑ t ∈ range (hl (gl q) (gm q)), hc (gl q) (gm q) t * ∫ (x : Space), ℓ p x * cg (gs q) (gx q t 0) (gx q t 1) (gx q t 2) x = emat p q -/ simp only [eo_eq h hp, emat]
lemma lm_eq : ∫ x, ℓ p x*ℓ q x = lm q p := by rw [ℓ_int h hp (by fun_prop)]; /-> ⊢ ∑ t ∈ range (hl (gl p) (gm p)), hc (gl p) (gm p) t * ((ea p * ∫ (x : Space), cg (gs p) (gx p t 0) (gx p t 1) (gx p t 2) x * ℓ q x) - eb p * (((∫ (x : Space), cg (gs p) (gx p t 0 + 2) (gx p t 1) (gx p t 2) x * ℓ q x) + ∫ (x : Space), cg (gs p) (gx p t 0) (gx p t 1 + 2) (gx p t 2) x * ℓ q x) + ∫ (x : Space), cg (gs p) (gx p t 0) (gx p t 1) (gx p t 2 + 2) x * ℓ q x)) = lm q p -/ simp only [mul_comm _ (ℓ q _), eo_eq h hq, lm]
lemma vm_eq {y} (hf : Slow f) (e : ∀ t u v, ∫ x, f x*hg (gs p) (gs q) t u v x = rr y (gs p) (gs q) t u v) : ∫ x, f x*χ p x*χ q x = vm y p q := by
  simp only [mul_right_comm _ (χ p _)]; rw [χ_int h hp (by fun_prop)]; refine scg fun a _ => ?_
  --> a : ℕ;  x✝ : a < hl (gl p) (gm p)  ⊢ (long)
  simp only [mul_right_comm _ (χ q _)]; rw [χ_int h hq (by fun_prop)]; congr 1; refine scg fun b _ => ?_
  --> b : ℕ;  x✝ : b < hl (gl q) (gm q)  ⊢ (long)
  have : pe = pe0 := by ext; unfold pe; split_ifs with k; (obtain ⟨a, b, c, d, e⟩ := k; rw [pe1, a, b, c, d, if_pos e]); /-> k : ¬(usi (uof x✝⁵ + x✝²) = x✝⁵ ∧ upw (uof x✝⁵ + x✝²) = x✝² ∧ usi (uof x✝⁴ + x✝¹) = x✝⁴ ∧ upw (uof x✝⁴ + x✝¹) = x✝¹ ∧ x✝ ≤ x✝² + x✝¹)  ⊢ pe0 x✝⁵ x✝⁴ x✝³ x✝² x✝¹ x✝ = pe0 x✝⁵ x✝⁴ x✝³ x✝² x✝¹ x✝ -/ rfl
  simp only [mul_assoc, cg]; rw [gto_potential (add_pos (se_pos _) (se_pos _)) (by fun_prop), this]; simp only [← e]; rfl
lemma um_eq : ∫ x, UA (spc (sa (gs p))) (pt (sa (gs p))) x*χ p x*χ q x = um p q := vm_eq h hp hq (by fun_prop) fun t u v => by rw [rz_eq, rr_eq, rr0, if_pos rfl]
lemma ut_eq : ∫ x, UT x*χ p x*χ q x = vm 1 p q := vm_eq h hp hq (by fun_prop) fun t u v => by
  --> ⊢ ∫ (x : Space), UT x * hg (gs p) (gs q) t u v x = rr 1 (gs p) (gs q) t u v
  simp only [UT, sum_mul, mul_assoc]; isplit; simp only [rz_eq]; /-> ⊢ ∑ x ∈ range 19, (1 + sS (spc x)) * rz (gs p) (gs q) x t u v 0 = rr 1 (gs p) (gs q) t u v -/ rw [rr_eq, rr0, if_neg one_ne_zero]
end Mt
end

-- Module One
def One.Facts : Prop :=
  (∀ «a» : ℕ, «a» < (19 : ℕ) → (∀ «l» : ℕ, «l» < (5 : ℕ) → (∀ «m» : ℕ, «m» < (((2 : ℕ) * «l») + (1 : ℕ)) → (∀ «b» : ℕ, «b» < (Numerics.«nB» (Numerics.«spc» «a») «l») → (((Numerics.«ix» «a» «l» «m» «b») < Numerics.«ng») ∧ (((Numerics.«sa» (Numerics.«gs» (Numerics.«ix» «a» «l» … (the rest restates the numerics in Lean)
section
open QM Finset Real Numerics
noncomputable def NV (a l k m : ℕ) := TH (pt a) l m fun r => ∑ b ∈ range (nb (spc a) l), mv (spc a) l k b*FV (spc a) l b r
@[fun_prop] lemma NV_rapid (a l k m) : Rapid (NV a l k m) := by unfold NV; /-> ⊢ Rapid (TH (pt a) l m fun r => ∑ b ∈ range (nb (spc a) l), mv (spc a) l k b * FV (spc a) l b r) -/ fun_prop
noncomputable def ZV (i : ℕ) (x : Space) := ∑ p ∈ range ng, zc p i*ℓ p x
@[fun_prop] lemma ZV_rapid (i) : Rapid (ZV i) := by unfold ZV; /-> ⊢ Rapid fun x => ∑ p ∈ range ng, zc p i * ℓ p x -/ fun_prop
namespace On
lemma fold (n) (f : ℕ → ℕ → ℝ) (h : ∀ i < n, ∀ j < n, f i j = f j i) : ∑ i ∈ range n, ∑ j ∈ range n, (if j ≤ i then f i j*(if i = j then 1 else 2) else 0) = ∑ i ∈ range n, ∑ j ∈ range n, f i j := by
  refine mul_left_cancel₀ (two_ne_zero (α := ℝ)) ?_
  --> ⊢ (2 * ∑ i ∈ range n, …) = 2 * ∑ i ∈ range n, ∑ j ∈ range n, f i j
  rw [two_mul]; nth_rw 1 [sum_comm]; simp only [← sum_add_distrib, mul_sum]; refine scg fun i hi => scg fun j hj => ?_
  --> i : ℕ;  hi : i < n;  j : ℕ;  hj : j < n
  --> ⊢ ((if i ≤ j then f j i * if j = i then 1 else 2 else 0) + …) = 2 * f i j
  rw [h i hi j hj]; /-> ⊢ (… + if j ≤ i then f j i * if i = j then 1 else 2 else 0) = 2 * f j i -/ split_ifs <;> first | omega | ring
noncomputable def E := form₁ fun _ => kapp
lemma E_self {f} (h : Trial f) : E f f = (∫ x, gradSq f x)/2+kapp*∫ x, f x^2 := by rw [E, form₁_self (by fun_prop) h, integral_const_mul]
lemma E_add {f g u} (hf : Trial f) (hg : Trial g) (hu : Trial u) : E (fun x => f x+g x) u = E f u+E g u := form₁_add (by fun_prop) hf hg hu
lemma E_comm (f g) : E f g = E g f := form₁_comm
lemma E_mul (c : ℝ) (f g) : E (fun x => c*f x) g = c*E f g := form₁_const_mul c
lemma E_lin {f g u} (t : ℝ) (hf : Trial f) (hg : Trial g) (hu : Trial u) : E u (fun x => t*f x+g x) = t*E u f+E u g := by
  rw [E_comm, E_add (by fun_prop) hg hu, E_mul, E_comm f, E_comm g]
noncomputable def cb (n : ℕ) (c : ℕ → ℝ) (x : Space) := ∑ p ∈ range n, c p*χ p x
@[fun_prop] lemma cb_trial (n c) : Trial (cb n c) := by unfold cb; /-> ⊢ Trial fun x => ∑ p ∈ range n, c p * χ p x -/ fun_prop
lemma E_cb (n c) {f} (h : Trial f) : E (cb n c) f = ∑ p ∈ range n, c p*E (χ p) f := form₁_sum (by fun_prop) _ _ (fun p _ => χ_trial p) h
lemma E_cb0 {n} (c) {f} (h : Trial f) (z : ∀ p < n, E (χ p) f = 0) : E (cb n c) f = 0 := by rw [E_cb _ _ h]; /-> ⊢ ∑ p ∈ range n, c p * E (χ p) f = 0 -/ exact sum_eq_zero fun p hp => by simp [z p (mem_range.1 hp)]
lemma gs_nn (f x) : 0 ≤ gradSq f x := by unfold gradSq; positivity
lemma proj (k : 0 < kapp) (n) : ∀ u, Trial u → ∃ c w, Trial w ∧ (u = fun x => cb n c x+w x) ∧ ∀ p < n, E (χ p) w = 0 := by
  induction n with
  --> ⊢ ∀ (u : Space → ℝ), Trial u → ∃ c w, Trial w ∧ (u = fun x => cb 0 c x + w x) ∧ ∀ p < 0, E (χ p) w = 0
  | zero => exact fun u h => ⟨0, u, h, by simp [cb], by simp⟩
  | succ n ih =>
    --> ih : ∀ (u : Space → ℝ), Trial u → ∃ c w, Trial w ∧ (u = fun x => cb n c x + w x) ∧ ∀ p < n, E (χ p) w = 0
    --> ⊢ ∀ (u : Space → ℝ), Trial u → ∃ c w, Trial w ∧ (u = fun x => cb (n + 1) c x + w x) ∧ ∀ p < n + 1, E (χ p) w = 0
    intro u h; obtain ⟨c, w, hw, rfl, z⟩ := ih u h; obtain ⟨d, v, hv, e, y⟩ := ih _ (χ_trial n)
    --> c : ℕ → ℝ;  w : Space → ℝ;  hw : Trial w;  z : ∀ p < n, E (χ p) w = 0
    --> h : Trial fun x => cb n c x + w x;  d : ℕ → ℝ;  v : Space → ℝ;  hv : Trial v
    --> e : χ n = fun x => cb n d x + v x;  y : ∀ p < n, E (χ p) v = 0
    --> ⊢ ∃ c_1 w_1, Trial w_1 ∧ ((fun x => cb n c x + w x) = fun x => cb (n + 1) c_1 x + w_1 x) ∧ ∀ p < n + 1, E (χ p) w_1 = 0
    obtain ⟨t, ht⟩ : ∃ t, t*E v v+E v w = 0 := by
      by_cases q : E v v = 0
      --> q : E v v = 0
      · have := discrim_le_zero (a := 0) (b := 2*E v w) (c := E w w) fun t => by
          --> t : ℝ  ⊢ 0 ≤ 0 * (t * t) + 2 * E v w * t + E w w
          have r : Trial fun x => t*v x+w x := by fun_prop
          have p : 0 ≤ E (fun x => t*v x+w x) fun x => t*v x+w x := by rw [E_self r]; unfold gradSq; /-> ⊢ 0 ≤ (∫ (x : Space), ∑ k, pd (unit k) (fun x => t * v x + w x) x ^ 2) / 2 + kapp * ∫ (x : Space), (t * v x + w x) ^ 2 -/ positivity
          rw [E_lin t hv hw r, E_comm _ v, E_comm _ w, E_lin t hv hw hv, E_lin t hv hw hw, q, E_comm w v] at p; /-> p : 0 ≤ t * (t * 0 + E v w) + (t * E v w + E w w) -/ linarith
        --> this : discrim 0 (2 * E v w) (E w w) ≤ 0
        exact ⟨0, by simp [discrim] at this; /-> this : E v w = 0  ⊢ 0 * E v v + E v w = 0 -/ simpa⟩
      --> q : ¬E v v = 0
      · exact ⟨-E v w/E v v, by field_simp; /-> ⊢ E v w * (-1 + 1) = 0 -/ ring⟩
    have r : Trial fun x => t*v x+w x := by fun_prop
    have o p (hp : p < n) : E (χ p) (fun x => t*v x+w x) = 0 := by rw [E_lin t hv hw (χ_trial p), z p hp, y p hp]; /-> ⊢ t * 0 + 0 = 0 -/ simp
    refine ⟨fun p => if p < n then c p+t*d p else -t, _, r, funext fun x => ?_, fun p hp => ?_⟩
    --> x : Space
    --> ⊢ cb n c x + w x = cb (n + 1) (fun p => if p < n then c p + t * d p else -t) x + (t * v x + w x)
    · rw [cb, cb, sum_range_succ, scg (f := fun p => (if p < n then c p+t*d p else -t)*χ p x) fun p hp => by rw [if_pos hp], e]
      --> ⊢ ∑ p ∈ range n, c p * χ p x + w x = ∑ i ∈ range n, (c i + t * d i) * χ i x + (if n < n then c n + t * d n else -t) * (fun x => cb n d x + v x) x + (t * v x + w x)
      simp [add_mul, sum_add_distrib, mul_assoc, ← mul_sum, cb]; /-> ⊢ ∑ p ∈ range n, c p * χ p x + w x = ∑ p ∈ range n, c p * χ p x + t * ∑ i ∈ range n, d i * χ i x + -(t * (∑ p ∈ range n, d p * χ p x + v x)) + (t * v x + w x) -/ ring
    --> p : ℕ;  hp : p < n + 1  ⊢ (E (χ p) fun x => t * v x + w x) = 0
    · rcases Nat.lt_succ_iff_lt_or_eq.1 hp with q | rfl
      --> q : p < n
      · exact o p q
      --> ih : ∀ (u : Space → ℝ), Trial u → ∃ c w, Trial w ∧ (u = fun x => cb p c x + w x) ∧ ∀ p_1 < p, E (χ p_1) w = 0
      --> z : ∀ p_1 < p, E (χ p_1) w = 0;  h : Trial fun x => cb p c x + w x;  e : χ p = fun x => cb p d x + v x
      --> y : ∀ p_1 < p, E (χ p_1) v = 0;  o : ∀ p_1 < p, (E (χ p_1) fun x => t * v x + w x) = 0
      --> hp : p < p + 1
      · rw [e, E_add (cb_trial ..) hv r, E_cb0 _ r o, E_lin t hv hw hv, ht, add_zero]
variable (hC : Chan.Facts) (hM : Mat.Facts) (h : One.Facts)
include h in
lemma ixs {a l m b} (ha : a < 19) (hl : l < 5) (hm : m < 2*l+1) (hb : b < nB (spc a) l) : ix a l m b < ng ∧ sa (gs (ix a l m b)) = a ∧ ∀ x, TH (pt a) l m (bf (spc a) l b) x = χ (ix a l m b) x ∧ TH (pt a) l m (lf (spc a) l b) x = ℓ (ix a l m b) x := by
  obtain ⟨p, e1, e2, e3, e4⟩ := h.1 a ha l hl m hm b hb
  --> p : ix a l m b < ng;  e1 : sa (gs (ix a l m b)) = a;  e2 : gl (ix a l m b) = l
  --> e3 : gm (ix a l m b) = m;  e4 : se (gs (ix a l m b)) = ex (spc a) l b
  refine ⟨p, e1, fun x => ?_⟩; simp only [ℓ, χ, ea, eb, e1, e2, e3, e4, TH, lf, bf, pr, Y_hat hm (x-pt a)]; constructor <;> ring
include hC h in
lemma om_le (x) : ∑ a ∈ range 19, OA (spc a) (pt a) x ≤ 1-eps := by
  have c (k) (y : ℝ) : ∃ i < 120, ∀ a t, exp (-ub (spc a) t*(y-nX a k)^2) ≤ bxe k i a t := by
    obtain ⟨i, hi, u, v⟩ : ∃ i < 119+1, (i ≠ 0 → box k i ≤ y) ∧ (i ≠ 119 → y ≤ box k (i+1)) := by
      generalize 119 = n; induction n with
      --> ⊢ ∃ i < 0 + 1, (i ≠ 0 → Numerics.box k i ≤ y) ∧ (i ≠ 0 → y ≤ Numerics.box k (i + 1))
      | zero => exact ⟨0, by simp⟩
      | succ n ih =>
        --> n : ℕ;  ih : ∃ i < n + 1, (i ≠ 0 → Numerics.box k i ≤ y) ∧ (i ≠ n → y ≤ Numerics.box k (i + 1))
        --> ⊢ ∃ i < n + 1 + 1, (i ≠ 0 → Numerics.box k i ≤ y) ∧ (i ≠ n + 1 → y ≤ Numerics.box k (i + 1))
        obtain ⟨i, hi, u, v⟩ := ih
        --> i : ℕ;  hi : i < n + 1;  u : i ≠ 0 → Numerics.box k i ≤ y;  v : i ≠ n → y ≤ Numerics.box k (i + 1)
        rcases le_total y (box k (n+1)) with e | e
        --> e : y ≤ Numerics.box k (n + 1)
        · exact ⟨i, by omega, u, fun _ => if q : i = n then q ▸ e else v q⟩
        --> e : Numerics.box k (n + 1) ≤ y
        · exact ⟨n+1, by omega, fun _ => e, by simp⟩
    refine ⟨i, hi, fun a t => ?_⟩; have := ub_nn (spc a) t
    --> a t : ℕ;  this : 0 ≤ ub (spc a) t
    rw [bxe, ← sq_abs (y-_), neg_mul, neg_mul, exp_le_exp, neg_le_neg_iff]; refine mul_le_mul_of_nonneg_left (pow_le_pow_left₀ (by positivity) ?_ 2) this
    --> ⊢ max (if i = 0 then 0 else max 0 (Numerics.box k i - nX a k)) (if i = 119 then 0 else max 0 (nX a k - Numerics.box k (i + 1))) ≤ |y - nX a k|
    refine max_le ?_ ?_ <;> split_ifs with e <;> simp
    --> e : ¬i = 0  ⊢ Numerics.box k i ≤ |y - nX a k| + nX a k
    · linarith [u e, le_abs_self (y-nX a k)]
    --> e : ¬i = 119  ⊢ nX a k ≤ |y - nX a k| + Numerics.box k (i + 1)
    · linarith [v e, neg_le_abs (y-nX a k)]
  obtain ⟨i, hi, u⟩ := c 0 (x 0); obtain ⟨j, hj, v⟩ := c 1 (x 1); obtain ⟨k, hk, w⟩ := c 2 (x 2)
  --> i : ℕ;  hi : i < 120;  u : ∀ (a t : ℕ), rexp (-ub (spc a) t * (x.ofLp 0 - nX a 0) ^ 2) ≤ bxe 0 i a t
  --> j : ℕ;  hj : j < 120;  v : ∀ (a t : ℕ), rexp (-ub (spc a) t * (x.ofLp 1 - nX a 1) ^ 2) ≤ bxe 1 j a t
  --> k : ℕ;  hk : k < 120;  w : ∀ (a t : ℕ), rexp (-ub (spc a) t * (x.ofLp 2 - nX a 2) ^ 2) ≤ bxe 2 k a t
  refine (sle fun a _ => add_le_add (sle fun t ht => ?_) le_rfl).trans (h.2.2.1.2.2 i hi j hj k hk)
  --> a : ℕ;  x✝ : a < 19;  t : ℕ;  ht : t < nt (spc a) + 1
  --> ⊢ oc (spc a) t * rexp (-ub (spc a) t * ‖x - pt a‖ ^ 2) ≤ if oc (spc a) t = 0 then 0 else oc (spc a) t * (bxe 0 i a t * bxe 1 j a t * bxe 2 k a t)
  split_ifs with e; /-> e : oc (spc a) t = 0  ⊢ oc (spc a) t * rexp (-ub (spc a) t * ‖x - pt a‖ ^ 2) ≤ 0 -/ · simp [e]
  --> e : ¬oc (spc a) t = 0
  --> ⊢ oc (spc a) t * rexp (-ub (spc a) t * ‖x - pt a‖ ^ 2) ≤ oc (spc a) t * (bxe 0 i a t * bxe 1 j a t * bxe 2 k a t)
  refine mul_le_mul_of_nonneg_left ?_ ((hC.2.1 _ (spc_lt a)).2.2.2.1 t ht)
  --> ⊢ rexp (-ub (spc a) t * ‖x - pt a‖ ^ 2) ≤ bxe 0 i a t * bxe 1 j a t * bxe 2 k a t
  rw [nsq, mul_add, mul_add, exp_add, exp_add]
  --> ⊢ rexp (-ub (spc a) t * (x - pt a).ofLp 0 ^ 2) * rexp (-ub (spc a) t * (x - pt a).ofLp 1 ^ 2) * rexp (-ub (spc a) t * (x - pt a).ofLp 2 ^ 2) ≤ …
  exact mul_le_mul (mul_le_mul (u a t) (v a t) (exp_pos _).le (exp_pos _).le) (w a t) (exp_pos _).le (by unfold bxe; /-> ⊢ 0 ≤ rexp (-ub (spc a) t * max (if i = 0 then 0 else max 0 (Numerics.box 0 i - nX a 0)) (if i = 119 then 0 else max 0 (nX a 0 - Numerics.box 0 (i + 1))) ^ 2) * rexp (-ub (spc a) t * max (if j = 0 then 0 else max 0 (Numerics.box 1 j - nX a 1)) (if j = 119 then 0 else max 0 (nX a 1 - Numerics.box 1 (j + 1))) ^ 2) -/ positivity)
include hM in
lemma zl : zloss = ∑ i ∈ range nz, ∫ x, ZV i x*ZV i x := by
  have := fold ng (fun p q => (∑ i ∈ range nz, zc p i*zc q i)*lm p q) fun p hp q hq => by rw [← Mt.lm_eq hM hp hq, ← Mt.lm_eq hM hq hp]; /-> p : ℕ;  hp : p < ng;  q : ℕ;  hq : q < ng  ⊢ (∑ i ∈ range nz, zc p i * zc q i) * ∫ (x : Space), ℓ q x * ℓ p x = (∑ i ∈ range nz, zc q i * zc p i) * ∫ (x : Space), ℓ p x * ℓ q x -/ simp only [mul_comm]
  --> this : (∑ i ∈ range ng, ∑ j ∈ range ng, if j ≤ i then (∑ i_1 ∈ range nz, zc i i_1 * zc j i_1) * lm i j * if i = j then 1 else 2 else 0) = ∑ i ∈ range ng, ∑ j ∈ range ng, (∑ i_1 ∈ range nz, zc i i_1 * zc j i_1) * lm i j
  simp only [mul_assoc] at this; unfold zloss; push_cast; rw [this]
  --> this : (∑ x ∈ range ng, ∑ x_1 ∈ range ng, if x_1 ≤ x then (∑ i ∈ range nz, zc x i * zc x_1 i) * (lm x x_1 * if x = x_1 then 1 else 2) else 0) = …
  --> ⊢ ∑ i ∈ range ng, ∑ j ∈ range ng, (∑ i_1 ∈ range nz, zc i i_1 * zc j i_1) * lm i j = …
  simp (disch := intros; fun_prop) only [ZV, integral_sum_mul_sum]; rw [sum_comm (s := range nz)]; refine scg fun p hp => ?_
  --> p : ℕ;  hp : p < ng
  --> ⊢ ∑ j ∈ range ng, (∑ i ∈ range nz, zc p i * zc j i) * lm p j = ∑ x ∈ range nz, ∑ j ∈ range ng, (zc p x * ∫ (x : Space), ℓ p x * ℓ j x) * zc j x
  rw [sum_comm]; refine scg fun q hq => ?_; rw [sum_mul, ← Mt.lm_eq hM hq hp]; simp only [mul_comm (ℓ q _)]; /-> q : ℕ;  hq : q < ng  ⊢ ∑ x ∈ range nz, zc p x * zc q x * ∫ (x : Space), ℓ p x * ℓ q x = ∑ x ∈ range nz, (zc p x * ∫ (x : Space), ℓ p x * ℓ q x) * zc q x -/ exact scg fun _ _ => by ring
include hC h in
lemma comp (B : ℕ → ℕ → ℕ → ℕ → ℝ) (y : ℕ → ℝ) (hy : ∀ j, y j = ∑ a ∈ range 19, sS (spc a)*∑ l ∈ range 5, ∑ m ∈ range (2*l+1), ∑ k ∈ range (nk (spc a) l 1), cP j a l m k*B a l m k) :
    ∑ j ∈ range cN, y j^2 ≤ ∑ a ∈ range 19, sS (spc a)*∑ l ∈ range 5, ∑ m ∈ range (2*l+1), ∑ k ∈ range (nk (spc a) l 1), B a l m k^2 := by
  have g := quad_le h.2.2.2.2.1 y
  --> g : quad cN cG y ≤ quad cN (fun i j => ↑(if i = j then 1 else 0)) y
  have qo (v : ℕ → ℝ) : quad cN (fun p q => v p*v q) y = (∑ q ∈ range cN, y q*v q)^2 := by rw [sq, sum_mul_sum]; /-> ⊢ quad cN (fun p q => v p * v q) y = ∑ i ∈ range cN, ∑ j ∈ range cN, y i * v i * (y j * v j) -/ exact scg fun _ _ => scg fun _ _ => by ring
  push_cast at g; unfold cG at g; simp only [quad_diagonal, quad_sum, quad_mul, qo, one_mul] at g
  --> g : ∑ x ∈ range 19, sS (spc x) * ∑ x_1 ∈ range 5, ∑ x_2 ∈ range (2 * x_1 + 1), ∑ x_3 ∈ range (nk (spc x) x_1 1), (∑ q ∈ range cN, y q * cP q x x_1 x_2 x_3) ^ 2 ≤ ∑ x ∈ range cN, y x ^ 2
  have e : ∑ j ∈ range cN, y j^2 = ∑ a ∈ range 19, sS (spc a)*∑ l ∈ range 5, ∑ m ∈ range (2*l+1), ∑ k ∈ range (nk (spc a) l 1), (∑ j ∈ range cN, y j*cP j a l m k)*B a l m k := by
    rw [scg fun j _ => (sq (y j)).trans (congrArg (y j*·) (hy j))]; simp only [mul_sum, sum_mul]
    --> ⊢ ∑ x ∈ range cN, ∑ x_1 ∈ range 19, ∑ x_2 ∈ range 5, ∑ x_3 ∈ range (2 * x_2 + 1), ∑ i ∈ range (nk (spc x_1) x_2 1), y x * (sS (spc x_1) * (cP x x_1 x_2 x_3 i * B x_1 x_2 x_3 i)) = ∑ x ∈ range 19, ∑ x_1 ∈ range 5, ∑ x_2 ∈ range (2 * x_1 + 1), ∑ x_3 ∈ range (nk (spc x) x_1 1), ∑ i ∈ range cN, sS (spc x) * (y i * cP i x x_1 x_2 x_3 * B x x_1 x_2 x_3)
    iterate 4 (rw [sum_comm]; refine scg fun _ _ => ?_)
    --> x✝⁷ : ℕ;  x✝⁶ : x✝⁷ < 19;  x✝⁵ : ℕ;  x✝⁴ : x✝⁵ < 5;  x✝³ : ℕ;  x✝² : x✝³ < 2 * x✝⁵ + 1;  x✝¹ : ℕ
    --> x✝ : x✝¹ < nk (spc x✝⁷) x✝⁵ 1
    --> ⊢ ∑ x ∈ range cN, y x * (sS (spc x✝⁷) * (cP x x✝⁷ x✝⁵ x✝³ x✝¹ * B x✝⁷ x✝⁵ x✝³ x✝¹)) = ∑ i ∈ range cN, sS (spc x✝⁷) * (y i * cP i x✝⁷ x✝⁵ x✝³ x✝¹ * B x✝⁷ x✝⁵ x✝³ x✝¹)
    exact scg fun _ _ => by ring
  have k := sle (n := 19) fun a _ => mul_le_mul_of_nonneg_left (sle (n := 5) fun l _ => sle (n := 2*l+1) fun m _ => sle (n := nk (spc a) l 1) fun k _ => show (∑ j ∈ range cN, y j*cP j a l m k)*B a l m k+(∑ j ∈ range cN, y j*cP j a l m k)*B a l m k ≤ (∑ j ∈ range cN, y j*cP j a l m k)^2+B a l m k^2 by linarith [two_mul_le_add_sq (∑ j ∈ range cN, y j*cP j a l m k) (B a l m k)]) (hC.2.1 _ (spc_lt a)).1.le
  --> k : ∑ i ∈ range 19, sS (spc i) * ∑ i_1 ∈ range 5, ∑ i_2 ∈ range (2 * i_1 + 1), ∑ i_3 ∈ range (nk (spc i) i_1 1), ((∑ j ∈ range cN, y j * cP j i i_1 i_2 i_3) * B i i_1 i_2 i_3 + (∑ j ∈ range cN, y j * cP j i i_1 i_2 i_3) * B i i_1 i_2 i_3) ≤ ∑ i ∈ range 19, sS (spc i) * ∑ i_1 ∈ range 5, ∑ i_2 ∈ range (2 * i_1 + 1), ∑ i_3 ∈ range (nk (spc i) i_1 1), ((∑ j ∈ range cN, y j * cP j i i_1 i_2 i_3) ^ 2 + B i i_1 i_2 i_3 ^ 2)
  simp only [sum_add_distrib, mul_add] at k; linarith
include h in
lemma flat (B : ℕ → ℕ → ℕ → ℕ → ℝ) : ∑ j ∈ range (jN+jP), jw j*B (jx j 0) (jx j 1) (jx j 3) (jx j 2)^2 ≤ ∑ a ∈ range 19, ∑ l ∈ range 5, ∑ k ∈ range (nq (spc a) l), mw (spc a) l k*∑ m ∈ range (2*l+1), B a l m k^2 := by
  simp only [mul_sum]
  --> ⊢ … ≤ ∑ x ∈ range 19, ∑ x_1 ∈ range 5, ∑ x_2 ∈ range (nq (spc x) x_1), ∑ i ∈ range (2 * x_1 + 1), mw (spc x) x_1 x_2 * B x x_1 i x_2 ^ 2
  refine le_trans ?_ (sle fun a ha => sle fun l hl => sle fun k hk => sle fun m hm => mul_le_mul_of_nonneg_right (h.2.2.2.2.2.2.1 a ha l hl k hk m hm) (sq_nonneg _))
  --> ⊢ … ≤ ∑ i ∈ range 19, ∑ i_1 ∈ range 5, ∑ i_2 ∈ range (nq (spc i) i_1), ∑ i_3 ∈ range (2 * i_1 + 1), (∑ j ∈ range (jN + jP), if jx j 3 = i_3 ∧ jx j 2 = i_2 ∧ jx j 1 = i_1 ∧ jx j 0 = i then jw j else 0) * B i i_1 i_3 i_2 ^ 2
  simp only [sum_mul, sum_comm (t := range (jN+jP))]; refine sle fun j hj => ?_
  --> j : ℕ;  hj : j < jN + jP
  --> ⊢ … ≤ ∑ x ∈ range 19, ∑ x_1 ∈ range 5, ∑ x_2 ∈ range (nq (spc x) x_1), ∑ x_3 ∈ range (2 * x_1 + 1), (if jx j 3 = x_3 ∧ jx j 2 = x_2 ∧ jx j 1 = x_1 ∧ jx j 0 = x then jw j else 0) * B x x_1 x_3 x_2 ^ 2
  obtain ⟨a, b, c, d⟩ := h.2.2.2.2.2.1 j hj
  --> a : jx j 0 < 19;  b : jx j 1 < 5;  c : jx j 2 < nq (spc (jx j 0)) (jx j 1)
  --> d : jx j 3 < 2 * jx j 1 + 1
  rw [sum_eq_single_of_mem _ (mem_range.2 a) fun _ _ e => by simp [e.symm], sum_eq_single_of_mem _ (mem_range.2 b) fun _ _ e => by simp [e.symm], sum_eq_single_of_mem _ (mem_range.2 c) fun _ _ e => by simp [e.symm], sum_eq_single_of_mem _ (mem_range.2 d) fun _ _ e => by simp [e.symm]]; /-> ⊢ … ≤ (if jx j 3 = jx j 3 ∧ jx j 2 = jx j 2 ∧ jx j 1 = jx j 1 ∧ jx j 0 = jx j 0 then jw j else 0) * B (jx j 0) (jx j 1) (jx j 3) (jx j 2) ^ 2 -/ simp
include hC hM h in
lemma qq_nn (c) : 0 ≤ quad ng qq c := by
  have qo (v : ℕ → ℝ) : quad ng (fun p q => v p*v q) c = (∑ q ∈ range ng, c q*v q)^2 := by rw [sq, sum_mul_sum]; /-> ⊢ quad ng (fun p q => v p * v q) c = ∑ i ∈ range ng, ∑ j ∈ range ng, c i * v i * (c j * v j) -/ exact scg fun _ _ => scg fun _ _ => by ring
  have Q : 0 ≤ quad ng q2 c+∑ j ∈ range jN, jw j*(∑ q ∈ range ng, c q*jv q j)^2 := by
    refine (h.2.2.2.1 fun p => if p < ng then c p else ∑ q ∈ range ng, c q*jv q (p-ng)).trans_eq ?_
    --> ⊢ (∑ i ∈ range (ng + jN), ∑ j ∈ range (ng + jN), (if i < ng then c i else ∑ q ∈ range ng, c q * jv q (i - ng)) * (fun p q => if p < ng then if q < ng then if q ≤ p then q2 p q * ↑(if p = q then 1 else 2) else 0 else 0 else if q < ng then 2 * jw (p - ng) * jv q (p - ng) else if p = q then -jw (p - ng) else 0) i j * if j < ng then c j else ∑ q ∈ range ng, c q * jv q (j - ng)) = …
    have n j : ¬ng+j < ng := by omega
    rw [sum_range_add]; congr 1
    --> ⊢ (∑ x ∈ range ng, ∑ j ∈ range (ng + jN), (if x < ng then c x else ∑ q ∈ range ng, c q * jv q (x - ng)) * … x j * …) = quad ng q2 c
    · refine Eq.trans (scg fun p hp => ?_) (fold ng _ fun p hp q hq => ?_)
      --> p : ℕ;  hp : p < ng
      --> ⊢ (∑ j ∈ range (ng + jN), (if p < ng then c p else ∑ q ∈ range ng, c q * jv q (p - ng)) * … p j * …) = ∑ j ∈ range ng, if j ≤ p then c p * q2 p j * c j * if p = j then 1 else 2 else 0
      · rw [sum_range_add]; simp only [hp, n, if_true, if_false, mul_zero, zero_mul, sum_const_zero, add_zero, Nat.cast_zero]
        --> ⊢ (∑ x ∈ range ng, (c p * if x < ng then if x ≤ p then q2 p x * ↑(if p = x then 1 else 2) else 0 else 0) * if x < ng then c x else ∑ q ∈ range ng, c q * jv q (x - ng)) = …
        refine scg fun q hq => ?_; simp only [hq, if_true]; /-> q : ℕ;  hq : q < ng  ⊢ (c p * if q ≤ p then q2 p q * ↑(if p = q then 1 else 2) else 0) * c q = if q ≤ p then c p * q2 p q * c q * if p = q then 1 else 2 else 0 -/ split_ifs <;> push_cast <;> ring
      --> p : ℕ;  hp : p < ng;  q : ℕ;  hq : q < ng  ⊢ c p * q2 p q * c q = c q * q2 q p * c p
      · have a : emat p q = emat q p := by rw [← Mt.em_eq hM hp hq, ← Mt.em_eq hM hq hp, ← Mt.green hM hp (χ_trial _), ← Mt.green hM hq (χ_trial _), form₁_comm]
        have b : vm 1 p q = vm 1 q p := by rw [← Mt.ut_eq hM hp hq, ← Mt.ut_eq hM hq hp]; /-> ⊢ ∫ (x : Space), UT x * χ p x * χ q x = ∫ (x : Space), UT x * χ q x * χ p x -/ exact icg fun _ => by ring
        simp only [q2, a, b, mul_comm (vc p _), mul_comm (jv p _), mul_comm (vz p _)]; /-> ⊢ c p * ((1 - eps) * emat q p - vm 1 q p + ∑ x ∈ range cN, vc q x * vc p x + ∑ x ∈ range jP, jw (jN + x) * (jv q (jN + x) * jv p (jN + x)) + ∑ x ∈ range nz, vz q x * vz p x) * c q = c q * ((1 - eps) * emat q p - vm 1 q p + ∑ j ∈ range cN, vc q j * vc p j + ∑ j ∈ range jP, jw (jN + j) * (jv q (jN + j) * jv p (jN + j)) + ∑ i ∈ range nz, vz q i * vz p i) * c p -/ ring
    --> ⊢ (∑ x ∈ range jN, ∑ j ∈ range (ng + jN), (if ng + x < ng then c (ng + x) else ∑ q ∈ range ng, c q * jv q (ng + x - ng)) * … (ng + x) j * …) = …
    · refine scg fun j hj => ?_
      --> j : ℕ;  hj : j < jN
      --> ⊢ (∑ j_1 ∈ range (ng + jN), (if ng + j < ng then c (ng + j) else ∑ q ∈ range ng, c q * jv q (ng + j - ng)) * … (ng + j) j_1 * if j_1 < ng then c j_1 else ∑ q ∈ range ng, c q * jv q (j_1 - ng)) = …
      rw [sum_range_add, sum_eq_single_of_mem (s := range jN) j (mem_range.2 hj) fun _ _ e => by simp [n, e.symm]]
      simp only [n, if_false, if_true, Nat.add_sub_cancel_left]
      --> ⊢ (∑ x ∈ range ng, ((∑ x ∈ range ng, c x * jv x j) * if x < ng then 2 * jw j * jv x j else if ng + j = x then -jw j else 0) * if x < ng then c x else ∑ q ∈ range ng, c q * jv q (x - ng)) + (∑ x ∈ range ng, c x * jv x j) * -jw j * ∑ x ∈ range ng, c x * jv x j = jw j * (∑ x ∈ range ng, c x * jv x j) ^ 2
      generalize e : ∑ q ∈ range ng, c q*jv q j = y
      --> y : ℝ;  e : ∑ q ∈ range ng, c q * jv q j = y
      --> ⊢ (∑ x ∈ range ng, (y * …) * …) + y * -jw j * y = jw j * y ^ 2
      rw [scg (g := fun q => 2*y*jw j*(c q*jv q j)) fun q hq => by simp only [hq, if_true]; ring, ← mul_sum, e]; /-> ⊢ 2 * y * jw j * y + y * -jw j * y = jw j * y ^ 2 -/ ring
  have a := comp hC h (fun a l m k => ∑ q ∈ range ng, c q*vb q a l m k) (fun j => ∑ q ∈ range ng, c q*vc q j) fun j => by
    --> j : ℕ
    --> ⊢ ∑ q ∈ range ng, c q * vc q j = ∑ a ∈ range 19, sS (spc a) * ∑ l ∈ range 5, ∑ m ∈ range (2 * l + 1), ∑ k ∈ range (nk (spc a) l 1), cP j a l m k * ∑ q ∈ range ng, c q * vb q a l m k
    simp only [vc, mul_sum]
    --> ⊢ ∑ x ∈ range ng, ∑ x_1 ∈ range 19, ∑ x_2 ∈ range 5, ∑ x_3 ∈ range (2 * x_2 + 1), ∑ i ∈ range (nk (spc x_1) x_2 1), c x * (sS (spc x_1) * (cP j x_1 x_2 x_3 i * vb x x_1 x_2 x_3 i)) = ∑ x ∈ range 19, ∑ x_1 ∈ range 5, ∑ x_2 ∈ range (2 * x_1 + 1), ∑ x_3 ∈ range (nk (spc x) x_1 1), ∑ i ∈ range ng, sS (spc x) * (cP j x x_1 x_2 x_3 * (c i * vb i x x_1 x_2 x_3))
    iterate 4 (rw [sum_comm]; refine scg fun _ _ => ?_)
    --> x✝⁶ : x✝⁷ < 19;  x✝⁴ : x✝⁵ < 5;  x✝² : x✝³ < 2 * x✝⁵ + 1;  x✝ : x✝¹ < nk (spc x✝⁷) x✝⁵ 1
    --> ⊢ ∑ x ∈ range ng, c x * (sS (spc x✝⁷) * (cP j x✝⁷ x✝⁵ x✝³ x✝¹ * vb x x✝⁷ x✝⁵ x✝³ x✝¹)) = ∑ i ∈ range ng, sS (spc x✝⁷) * (cP j x✝⁷ x✝⁵ x✝³ x✝¹ * (c i * vb i x✝⁷ x✝⁵ x✝³ x✝¹))
    exact scg fun _ _ => by ring
  --> a : ∑ j ∈ range cN, (∑ q ∈ range ng, c q * vc q j) ^ 2 ≤ ∑ a ∈ range 19, sS (spc a) * ∑ l ∈ range 5, ∑ m ∈ range (2 * l + 1), ∑ k ∈ range (nk (spc a) l 1), (∑ q ∈ range ng, c q * vb q a l m k) ^ 2
  have b := flat h fun a l m k => ∑ q ∈ range ng, c q*vn q a l m k
  --> b : ∑ j ∈ range (jN + jP), jw j * (∑ q ∈ range ng, c q * vn q (jx j 0) (jx j 1) (jx j 3) (jx j 2)) ^ 2 ≤ ∑ a ∈ range 19, ∑ l ∈ range 5, ∑ k ∈ range (nq (spc a) l), mw (spc a) l k * ∑ m ∈ range (2 * l + 1), (∑ q ∈ range ng, c q * vn q a l m k) ^ 2
  rw [sum_range_add] at b
  --> b : ∑ x ∈ range jN, jw x * (∑ q ∈ range ng, c q * vn q (jx x 0) (jx x 1) (jx x 3) (jx x 2)) ^ 2 + ∑ x ∈ range jP, jw (jN + x) * (∑ q ∈ range ng, c q * vn q (jx (jN + x) 0) (jx (jN + x) 1) (jx (jN + x) 3) (jx (jN + x) 2)) ^ 2 ≤ …
  unfold q2 at Q; unfold qq; simp only [quad_add, quad_sub, quad_mul, quad_sum, qo] at Q ⊢; simp only [jv] at Q; /-> Q : 0 ≤ (1 - eps) * quad ng emat c - quad ng (vm 1) c + ∑ x ∈ range cN, (∑ q ∈ range ng, c q * vc q x) ^ 2 + ∑ x ∈ range jP, jw (jN + x) * (∑ q ∈ range ng, c q * vn q (jx (jN + x) 0) (jx (jN + x) 1) (jx (jN + x) 3) (jx (jN + x) 2)) ^ 2 + ∑ x ∈ range nz, (∑ q ∈ range ng, c q * vz q x) ^ 2 + ∑ j ∈ range jN, jw j * (∑ q ∈ range ng, c q * vn q (jx j 0) (jx j 1) (jx j 3) (jx j 2)) ^ 2  ⊢ (long) -/ linarith
include hC hM h in
theorem one {u} (hu : Trial u) : ∑ a ∈ range 19, ∫ x, UA (spc a) (pt a) x*u x^2 ≤ (1-eps)*((∫ x, gradSq u x)/2+kapp*∫ x, u x^2)+
    ∑ a ∈ range 19, ∑ l ∈ range 5, ∑ k ∈ range (nq (spc a) l), mw (spc a) l k*∑ m ∈ range (2*l+1), (∫ x, NV a l k m x*u x)^2+∑ i ∈ range nz, (∫ x, ZV i x*u x)^2 := by
  have k0 := hC.1.2.2.2.1
  --> k0 : 0 < kapp
  obtain ⟨c, w, hw, eu, z⟩ := proj k0 ng u hu
  --> c : ℕ → ℝ;  w : Space → ℝ;  hw : Trial w;  eu : u = fun x => cb ng c x + w x
  --> z : ∀ p < ng, E (χ p) w = 0
  have hφ := cb_trial ng c
  --> hφ : Trial (cb ng c)
  have z' p (hp : p < ng) : ∫ x, ℓ p x*w x = 0 := by rw [← Mt.green hM hp hw]; /-> ⊢ form₁ (fun x => kapp) (χ p) w = 0 -/ exact z p hp
  have lin {f} (hf : Rapid f) : ∫ x, f x*cb ng c x = ∑ q ∈ range ng, c q*∫ x, f x*χ q x := by simp only [cb, mul_sum, mul_left_comm (f _)]; /-> ⊢ ∫ (x : Space), ∑ x_1 ∈ range ng, c x_1 * (f x * χ x_1 x) = ∑ q ∈ range ng, c q * ∫ (x : Space), f x * χ q x -/ isplit
  have lc p (hp : p < ng) : ∫ x, ℓ p x*cb ng c x = ∑ q ∈ range ng, c q*emat p q := by rw [lin (ℓ_rapid p)]; /-> ⊢ ∑ q ∈ range ng, c q * ∫ (x : Space), ℓ p x * χ q x = ∑ q ∈ range ng, c q * emat p q -/ exact scg fun q hq => by rw [Mt.em_eq hM hp hq]
  have lu p (hp : p < ng) : ∫ x, ℓ p x*u x = ∑ q ∈ range ng, c q*emat p q := by simp only [eu, mul_add]; isplit; /-> ⊢ (∫ (a : Space), ℓ p a * cb ng c a) + ∫ (a : Space), ℓ p a * w a = ∑ q ∈ range ng, c q * emat p q -/ rw [z' p hp, lc p hp, add_zero]
  have cm {n} {d : ℕ → ℝ} {F f : Space → ℝ} (G : ℕ → Space → ℝ) {M : ℕ → ℕ → ℝ} (hf : Trial f) (hG : ∀ b, Rapid (G b)) (e : ∀ x, F x = ∑ b ∈ range n, d b*G b x) (k : ∀ b < n, ∫ x, G b x*f x = ∑ q ∈ range ng, c q*M b q) : ∫ x, F x*f x = ∑ q ∈ range ng, c q*∑ b ∈ range n, d b*M b q := by
    simp only [e, sum_mul, mul_assoc]; isplit; simp only [mul_sum]; rw [sum_comm]; /-> ⊢ ∑ x ∈ range n, d x * ∫ (a : Space), G x a * f a = ∑ y ∈ range n, ∑ x ∈ range ng, c x * (d y * M y x) -/ exact scg fun b hb => by rw [k b hb, mul_sum]; /-> b : ℕ;  hb : b < n  ⊢ ∑ i ∈ range ng, d b * (c i * M b i) = ∑ x ∈ range ng, c x * (d b * M b x) -/ exact scg fun _ _ => by ring
  have qo (v : ℕ → ℝ) : quad ng (fun p q => v p*v q) c = (∑ q ∈ range ng, c q*v q)^2 := by rw [sq, sum_mul_sum]; exact scg fun _ _ => scg fun _ _ => by ring
  have Q := qq_nn hC hM h c
  --> Q : 0 ≤ quad ng qq c
  unfold qq at Q; simp only [quad_add, quad_sub, quad_mul, quad_sum, qo] at Q
  have e1 : E u u = quad ng emat c+E w w := by
    have : E (cb ng c) u = quad ng emat c := by
      rw [E_cb _ _ hu]; /-> ⊢ ∑ p ∈ range ng, c p * E (χ p) u = quad ng emat c -/ exact scg fun p hp => by rw [E, Mt.green hM hp hu, lu p hp, mul_sum]; /-> p : ℕ;  hp : p < ng  ⊢ ∑ i ∈ range ng, c p * (c i * emat p i) = ∑ j ∈ range ng, c p * emat p j * c j -/ exact scg fun _ _ => by ring
    nth_rw 1 [eu]; /-> ⊢ E (fun x => cb ng c x + w x) u = quad ng emat c + E w w -/ rw [E_add hφ hw hu, this, E_comm, eu, E_add hφ hw hw, E_cb0 c hw z, zero_add]
  have e2 : ∑ a ∈ range 19, (1+sS (spc a))*∫ x, UA (spc a) (pt a) x*cb ng c x^2 = quad ng (vm 1) c := by
    trans ∫ x, UT x*cb ng c x*cb ng c x
    --> ⊢ … = ∫ (x : Space), UT x * cb ng c x * cb ng c x
    · simp only [UT, sum_mul, mul_assoc, sq]; /-> ⊢ ∑ x ∈ range 19, (1 + sS (spc x)) * ∫ (x_1 : Space), UA (spc x) (pt x) x_1 * (cb ng c x_1 * cb ng c x_1) = ∫ (x : Space), ∑ x_1 ∈ range 19, (1 + sS (spc x_1)) * (UA (spc x_1) (pt x_1) x * (cb ng c x * cb ng c x)) -/ isplit
    --> ⊢ ∫ (x : Space), UT x * cb ng c x * cb ng c x = quad ng (vm 1) c
    rw [lin (by fun_prop)]; refine scg fun p hp => ?_
    --> p : ℕ;  hp : p < ng
    --> ⊢ c p * ∫ (x : Space), UT x * cb ng c x * χ p x = ∑ j ∈ range ng, c p * vm 1 p j * c j
    simp only [mul_right_comm _ (cb _ _ _)]; rw [lin (by fun_prop), mul_sum]; /-> ⊢ ∑ i ∈ range ng, c p * (c i * ∫ (x : Space), UT x * χ p x * χ i x) = ∑ j ∈ range ng, c p * vm 1 p j * c j -/ exact scg fun q hq => by rw [Mt.ut_eq hM hp hq]; /-> q : ℕ;  hq : q < ng  ⊢ c p * (c q * vm 1 p q) = c p * vm 1 p q * c q -/ ring
  have e3 i : ∫ x, ZV i x*u x = ∑ q ∈ range ng, c q*vz q i := cm ℓ hu ℓ_rapid (fun _ => rfl) lu
  have e4 : ∑ a ∈ range 19, ∑ l ∈ range 5, ∑ k ∈ range (nq (spc a) l), mw (spc a) l k*∑ m ∈ range (2*l+1), (∫ x, NV a l k m x*u x)^2 = ∑ a ∈ range 19, ∑ l ∈ range 5, ∑ k ∈ range (nq (spc a) l), mw (spc a) l k*∑ m ∈ range (2*l+1), (∑ q ∈ range ng, c q*vn q a l m k)^2 := by
    refine scg fun a ha => scg fun l hl => scg fun k hk => congrArg _ (scg fun m hm => congrArg (·^2) ?_)
    --> a : ℕ;  ha : a < 19;  l : ℕ;  hl : l < 5;  k : ℕ;  hk : k < nq (spc a) l;  m : ℕ;  hm : m < 2 * l + 1
    --> ⊢ ∫ (x : Space), NV a l k m x * u x = ∑ q ∈ range ng, c q * vn q a l m k
    obtain ⟨le, H⟩ := h.2.1 _ (spc_lt a) l hl
    --> le : nb (spc a) l ≤ nB (spc a) l
    --> H : ∀ b < nb (spc a) l, fb (spc a) l b = 0 ∧ rlen (fa (spc a) l b) = 2 ∧ rn (fa (spc a) l b) 0 = l ∧ rn (fa (spc a) l b) 1 = l + 2 ∧ ra (fa (spc a) l b) 0 = ex (spc a) l b ∧ ra (fa (spc a) l b) 1 = ex (spc a) l b ∧ rc (fa (spc a) l b) 0 = kapp + ex (spc a) l b * (2 * ↑l + 3) ∧ rc (fa (spc a) l b) 1 = -2 * ex (spc a) l b ^ 2
    simp only [vn, hm, hk, and_self, if_true]
    --> ⊢ ∫ (x : Space), NV a l k m x * u x = ∑ x ∈ range ng, c x * ∑ b ∈ range (nb (spc a) l), mv (spc a) l k b * emat (ix a l m b) x
    refine cm (fun b => ℓ (ix a l m b)) hu (fun _ => ℓ_rapid _) (fun x => ?_) fun b hb => lu _ (ixs h ha hl hm (hb.trans_le le)).1
    --> x : Space  ⊢ NV a l k m x = ∑ b ∈ range (nb (spc a) l), mv (spc a) l k b * ℓ (ix a l m b) x
    rw [NV, TH_sum]; refine scg fun b hb => ?_
    --> b : ℕ;  hb : b < nb (spc a) l
    --> ⊢ mv (spc a) l k b * TH (pt a) l m (FV (spc a) l b) x = mv (spc a) l k b * ℓ (ix a l m b) x
    rw [← ((ixs h ha hl hm (hb.trans_le le)).2.2 x).2]; simp only [TH, FV, R1, Rd, H b hb, sum_range_succ, sum_range_zero, if_true, lf, bf, pr]; ring
  have e5 : ∑ a ∈ range 19, sS (spc a)*∑ l ∈ range 5, ∑ m ∈ range (2*l+1), ∑ k ∈ range (nk (spc a) l 1), (∫ x, UP (spc a) (pt a) l m k x*cb ng c x)^2 = ∑ a ∈ range 19, sS (spc a)*∑ l ∈ range 5, ∑ m ∈ range (2*l+1), ∑ k ∈ range (nk (spc a) l 1), (∑ q ∈ range ng, c q*vb q a l m k)^2 := by
    refine scg fun a ha => congrArg _ (scg fun l hl => scg fun m hm => scg fun k hk => congrArg (·^2) ?_)
    --> a : ℕ;  ha : a < 19;  l : ℕ;  hl : l < 5;  m : ℕ;  hm : m < 2 * l + 1;  k : ℕ
    --> hk : k < nk (spc a) l 1
    --> ⊢ ∫ (x : Space), UP (spc a) (pt a) l m k x * cb ng c x = ∑ q ∈ range ng, c q * vb q a l m k
    simp only [vb, hm, hk, and_self, if_true]
    --> ⊢ … = ∑ x ∈ range ng, c x * ∑ b ∈ range (nB (spc a) l), pc (spc a) l 1 k b * um (ix a l m b) x
    refine cm (fun b x => UA (spc a) (pt a) x*χ (ix a l m b) x) hφ (by intro; fun_prop) (fun x => ?_) fun b hb => ?_
    --> x : Space
    --> ⊢ UP (spc a) (pt a) l m k x = ∑ b ∈ range (nB (spc a) l), pc (spc a) l 1 k b * (UA (spc a) (pt a) x * χ (ix a l m b) x)
    · simp only [UP, TH, ps, mul_sum, sum_mul]; /-> ⊢ ∑ i ∈ range (nB (spc a) l), GS (spc a) (uc (spc a)) ‖x - pt a‖ * (pc (spc a) l 1 k i * bf (spc a) l i ‖x - pt a‖) * Y l m (hat (x - pt a)) = … -/ exact scg fun b hb => by rw [← ((ixs h ha hl hm hb).2.2 x).1, TH, UA]; /-> b : ℕ;  hb : b < nB (spc a) l  ⊢ GS (spc a) (uc (spc a)) ‖x - pt a‖ * (pc (spc a) l 1 k b * bf (spc a) l b ‖x - pt a‖) * Y l m (hat (x - pt a)) = pc (spc a) l 1 k b * (GS (spc a) (uc (spc a)) ‖x - pt a‖ * (bf (spc a) l b ‖x - pt a‖ * Y l m (hat (x - pt a)))) -/ ring
    --> b : ℕ;  hb : b < nB (spc a) l
    --> ⊢ ∫ (x : Space), UA (spc a) (pt a) x * χ (ix a l m b) x * cb ng c x = ∑ q ∈ range ng, c q * um (ix a l m b) q
    · obtain ⟨p, e, -⟩ := ixs h ha hl hm hb
      --> p : ix a l m b < ng;  e : sa (gs (ix a l m b)) = a
      rw [lin (by fun_prop)]; /-> ⊢ ∑ q ∈ range ng, c q * ∫ (x : Space), … * χ q x = … -/ exact scg fun q hq => by rw [← Mt.um_eq hM p hq, e]
  have A := sle (n := 19) fun a ha => At.atom hC (spc_lt a) (pt a) hw (fun l hl m hm b hb => by
    --> a : ℕ;  ha : a < 19;  l : ℕ;  hl : l < 5;  m : ℕ;  hm : m < 2 * l + 1;  b : ℕ;  hb : b < nB (spc a) l
    --> ⊢ ∫ (x : Space), TH (pt a) l m (lf (spc a) l b) x * w x = 0
    obtain ⟨p, -, e⟩ := ixs h ha hl hm hb; simp only [(e _).2]; exact z' _ p) hφ
  --> A : ∑ i ∈ range 19, ((∫ (x : Space), UA (spc i) (pt i) x * (cb ng c x + w x) ^ 2) + sS (spc i) * ∑ l ∈ range 5, ∑ m ∈ range (2 * l + 1), ∑ k ∈ range (nk (spc i) l 1), (∫ (x : Space), UP (spc i) (pt i) l m k x * cb ng c x) ^ 2) ≤ ∑ i ∈ range 19, (((1 + sS (spc i)) * ∫ (x : Space), UA (spc i) (pt i) x * cb ng c x ^ 2) + (∫ (x : Space), OA (spc i) (pt i) x * gradSq w x) / 2 + kA * ∫ (x : Space), w x ^ 2)
  have O : ∫ x, ∑ a ∈ range 19, OA (spc a) (pt a) x*gradSq w x ≤ ∫ x, (1-eps)*gradSq w x := integral_mono (by fun_prop) (by fun_prop) fun x => by
    --> x : Space  ⊢ ∑ a ∈ range 19, OA (spc a) (pt a) x * gradSq w x ≤ (1 - eps) * gradSq w x
    simp only [← sum_mul]; /-> ⊢ (∑ i ∈ range 19, OA (spc i) (pt i) x) * gradSq w x ≤ (1 - eps) * gradSq w x -/ exact mul_le_mul_of_nonneg_right (om_le hC h x) (gs_nn _ _)
  isplit at O
  --> O : ∑ i ∈ range 19, ∫ (a : Space), OA (spc i) (pt i) a * gradSq w a ≤ (1 - eps) * ∫ (a : Space), gradSq w a
  simp only [sum_add_distrib, ← sum_div, e5, e2, sum_const, card_range, nsmul_eq_mul, kA, fun x => (congrFun eu x).symm] at A
  --> A : (∑ x ∈ range 19, ∫ (x_1 : Space), UA (spc x) (pt x) x_1 * u x_1 ^ 2) + ∑ a ∈ range 19, sS (spc a) * ∑ l ∈ range 5, ∑ m ∈ range (2 * l + 1), ∑ k ∈ range (nk (spc a) l 1), (∑ q ∈ range ng, c q * vb q a l m k) ^ 2 ≤ quad ng (vm 1) c + (∑ i ∈ range 19, ∫ (x : Space), OA (spc i) (pt i) x * gradSq w x) / 2 + ↑19 * (kapp / 20 * ∫ (x : Space), w x ^ 2)
  rw [← E_self hu, e1, e4, E_self hw]; simp only [e3]
  --> ⊢ … ≤ (1 - eps) * (quad ng emat c + ((∫ (x : Space), gradSq w x) / 2 + kapp * ∫ (x : Space), w x ^ 2)) + ∑ a ∈ range 19, ∑ l ∈ range 5, ∑ k ∈ range (nq (spc a) l), mw (spc a) l k * ∑ m ∈ range (2 * l + 1), (∑ q ∈ range ng, c q * vn q a l m k) ^ 2 + ∑ x ∈ range nz, (∑ q ∈ range ng, c q * vz q x) ^ 2
  push_cast at A; /-> A : (∑ x ∈ range 19, ∫ (x_1 : Space), UA (spc x) (pt x) x_1 * u x_1 ^ 2) + ∑ a ∈ range 19, sS (spc a) * ∑ l ∈ range 5, ∑ m ∈ range (2 * l + 1), ∑ k ∈ range (nk (spc a) l 1), (∑ q ∈ range ng, c q * vb q a l m k) ^ 2 ≤ quad ng (vm 1) c + (∑ i ∈ range 19, ∫ (x : Space), OA (spc i) (pt i) x * gradSq w x) / 2 + 19 * (kapp / 20 * ∫ (x : Space), w x ^ 2) -/ linarith [mul_le_mul_of_nonneg_left h.2.2.1.2.1 (show 0 ≤ kapp*∫ x, w x^2 by positivity)]
end On
end

-- Module Ker
def Ker.Facts : Prop :=
  (((Numerics.«wm» (0 : ℕ)) = (0 : ℝ)) ∧ (((Numerics.«wm» ((Numerics.«wN») + (1 : ℕ))) ≤ (Numerics.«wm» (Numerics.«wN»))) ∧ (((Numerics.«la» (0 : ℕ)) = (0 : ℝ)) ∧ (((Numerics.«lb» (0 : ℕ)) = (0 : ℝ)) ∧ (((Numerics.«cm» (0 : ℕ)) = (-(1 : ℝ))) ∧ ((Numerics.«cm» (128 : ℕ)) = (1 … (the rest restates the numerics in Lean)
section
open QM Finset Real Numerics
noncomputable def K0 (r : ℝ) := ∑ a ∈ range 5, ∑ b ∈ range 5, kc a*kc b*softCoulomb (1/√(kw a+kw b)) r
noncomputable def KA (s : ℕ) (A x y : Space) := ∑ n ∈ range (nM s), ∑ M ∈ range (2*mL s n+1), TH A (mL s n) M (Rd (mG s n)) x*TH A (mL s n) M (Rd (mG s n)) y
noncomputable def Kr (s : ℕ) (u v c : ℝ) := ∑ n ∈ range (nM s), kap (mL s n)*(LP (mL s n) c*(Rd (mG s n) u*Rd (mG s n) v))
lemma kap_pos (l) : 0 < kap l := by unfold kap; positivity
lemma dot_eq (x y : Space) : dot x y = inner ℝ x y := by simp [dot, inner, Fin.sum_univ_three]; ring
lemma KA_eq (hM : Md.Facts) {s} (hs : s < 3) (A x y) : KA s A x y = Kr s ‖x-A‖ ‖y-A‖ (dot (hat (x-A)) (hat (y-A))) := by
  refine scg fun n hn => ?_
  --> n : ℕ;  hn : n < nM s
  --> ⊢ ∑ M ∈ range (2 * mL s n + 1), TH A (mL s n) M (Rd (mG s n)) x * TH A (mL s n) M (Rd (mG s n)) y = kap (mL s n) * (LP (mL s n) (dot (hat (x - A)) (hat (y - A))) * (Rd (mG s n) ‖x - A‖ * Rd (mG s n) ‖y - A‖))
  rw [← mul_assoc, ← addY (by linarith [(hM.2.1 s hs n hn).1]) (hat_norm _) (hat_norm _), sum_mul]
  --> ⊢ … = ∑ i ∈ range (2 * mL s n + 1), Y (mL s n) i (hat (x - A)) * Y (mL s n) i (hat (y - A)) * …
  exact scg fun _ _ => by simp only [TH]; /-> x✝ : x✝¹ < 2 * mL s n + 1  ⊢ Rd (mG s n) ‖x - A‖ * Y (mL s n) x✝¹ (hat (x - A)) * (Rd (mG s n) ‖y - A‖ * Y (mL s n) x✝¹ (hat (y - A))) = Y (mL s n) x✝¹ (hat (x - A)) * Y (mL s n) x✝¹ (hat (y - A)) * … -/ ring
namespace Ke
lemma LP_le {l} (h : l < 4) {c : ℝ} (hc : |c| ≤ 1) : |LP l c| ≤ 1 := by
  obtain ⟨a, b⟩ := abs_le.1 hc
  --> a : -1 ≤ c;  b : c ≤ 1
  interval_cases l <;> simp only [LP, abs_le] <;> constructor <;> nlinarith [mul_nonneg (sub_nonneg.2 a) (sq_nonneg (c-1/2)), mul_nonneg (sub_nonneg.2 b) (sq_nonneg (c+1/2))]
lemma line (h : Ker.Facts) {q} (hq : q < 256) {r : ℝ} (hr : 0 < r) : la q-lb q*r^2 ≤ 1/r-K0 r+kd0 ∧ 0 ≤ lb q := by
  obtain ⟨i, hi, a, b⟩ := cover wm wN (h.1.1.trans_le hr.le) h.1.2.1
  --> i : ℕ;  hi : i < wN + 1;  a : wm i ≤ r;  b : wm i < wm (i + 1) → r ≤ wm (i + 1)
  obtain ⟨p, k⟩ := h.2.1 i hi
  --> p : 0 ≤ wm i;  k : ∀ j < 256, 0 ≤ lb j ∧ la j - lb j * wm i ^ 2 ≤ wlo i + kd0
  obtain ⟨k1, k2⟩ := k q hq
  --> k1 : 0 ≤ lb q;  k2 : la q - lb q * wm i ^ 2 ≤ wlo i + kd0
  have : wlo i ≤ _ := ((minorant_poles (r₀ := 0) (n := 3) 0 1 (by simp)).add (.sum (J := 5) fun a _ => .sum (J := 5) fun b _ => minorant_soft (-(kc a*kc b)) (1/√(kw a+kw b)))).le_on_cell le_rfl p hr a b
  --> this : wlo i ≤ 0 / r ^ 2 + 1 / r + ∑ j ∈ range 5, ∑ j_1 ∈ range 5, -(kc j * kc j_1) * softCoulomb (1 / √(kw j + kw j_1)) r
  simp only [neg_mul, sum_neg_distrib, zero_div] at this
  --> this : wlo i ≤ 0 + 1 / r + -∑ x ∈ range 5, ∑ x_1 ∈ range 5, kc x * kc x_1 * softCoulomb (1 / √(kw x + kw x_1)) r
  have : lb q*wm i^2 ≤ lb q*r^2 := by gcongr
  exact ⟨by unfold K0; linarith, k1⟩
def Cell (s i : ℕ) (t r : ℝ) := i < kN s+1 ∧ 0 ≤ t ∧ t ≤ 1 ∧ 0 ≤ km s (i+1) ∧ (km s (i+1) < 10 → r ≤ km s (i+1) ∧ r = (1-t)*km s i+t*km s (i+1)) ∧ ∀ n < nM s, |Rd (mG s n) r-((1-t)*kg s n i+t*kg s n (i+1))| ≤ ke s n i
lemma cell (h : Ker.Facts) {s} (hs : s < 2) {r : ℝ} (hr : 0 ≤ r) : ∃ i t, Cell s i t r := by
  obtain ⟨z, e, k⟩ := h.2.2.1 s hs
  --> z : km s 0 = 0;  e : km s (kN s + 1) ≤ km s (kN s)
  --> k : ∀ i < kN s + 1, 0 ≤ km s i ∧ (km s i < km s (i + 1) ∨ 10 ≤ km s (i + 1))
  obtain ⟨i, hi, a, b⟩ := cover (km s) (kN s) (z.trans_le hr) e
  --> i : ℕ;  hi : i < kN s + 1;  a : km s i ≤ r;  b : km s i < km s (i + 1) → r ≤ km s (i + 1)
  obtain ⟨p, k⟩ := k i hi
  --> p : 0 ≤ km s i;  k : km s i < km s (i + 1) ∨ 10 ≤ km s (i + 1)
  by_cases c : km s i < km s (i+1)
  --> c : km s i < km s (i + 1)
  · obtain ⟨t, ht, e⟩ : ∃ t ∈ Set.Icc (0:ℝ) 1, r = (1-t)*km s i+t*km s (i+1) := by
      have := sub_pos.2 c
      --> this : 0 < km s (i + 1) - km s i
      exact ⟨(r-km s i)/(km s (i+1)-km s i), unitInterval.div_mem (by linarith) this.le (by linarith [b c]), by field_simp; /-> ⊢ r * (km s (i + 1) - km s i) = km s i * (km s (i + 1) - km s i - (r - km s i)) + (r - km s i) * km s (i + 1) -/ ring⟩
    refine ⟨i, t, hi, ht.1, ht.2, by linarith, fun _ => ⟨b c, e⟩, fun n _ => ?_⟩
    --> n : ℕ;  x✝ : n < nM s  ⊢ |Rd (mG s n) r - ((1 - t) * kg s n i + t * kg s n (i + 1))| ≤ ke s n i
    simp only [ke, if_pos c, kg, rdv0, e]; /-> ⊢ |Rd (mG s n) ((1 - t) * km s i + t * km s (i + 1)) - ((1 - t) * Rd (mG s n) (km s i) + t * Rd (mG s n) (km s (i + 1)))| ≤ rbd (mG s n) 3 2 (km s i) (km s (i + 1)) * (km s (i + 1) - km s i) ^ 2 / 8 -/ exact Rd_interp _ p c ht
  --> c : ¬km s i < km s (i + 1)
  · have k := k.resolve_left c
    --> k : 10 ≤ km s (i + 1)
    refine ⟨i, 0, hi, le_rfl, zero_le_one, by linarith, fun _ => by linarith, fun n hn => ?_⟩
    --> n : ℕ;  hn : n < nM s  ⊢ |Rd (mG s n) r - ((1 - 0) * kg s n i + 0 * kg s n (i + 1))| ≤ ke s n i
    simp [ke, c]; /-> ⊢ |Rd (mG s n) r - kg s n i| ≤ rtl (mG s n) + |kg s n i| -/ linarith [abs_sub (Rd (mG s n) r) (kg s n i), rtl_le (r := r) (h.2.2.2.1 s (by omega) n hn) (by linarith)]
lemma cub (z s i j q) {a b c : ℝ} (ha : -1 ≤ a) (hb : b ≤ 1) (hc : c ∈ Set.Icc a b) : min (kF z s i j q a) (kF z s i j q b)-(3*|kk s i j 2|+15*|kk s i j 3|)*(b-a)^2/8 ≤ kF z s i j q c := by
  have d (p q r s x : ℝ) : HasDerivAt (fun x => p+q*x+r*x^2+s*x^3) (q+2*r*x+3*s*x^2+0*x^3) x :=
    ((((hasDerivAt_id' x).const_mul q).const_add p |>.fun_add ((hasDerivAt_pow 2 x).const_mul r)).fun_add ((hasDerivAt_pow 3 x).const_mul s)).congr_deriv (by simp; /-> p q r s x : ℝ  ⊢ q + r * (2 * x) + s * (3 * x ^ 2) = q + 2 * r * x + 3 * s * x ^ 2 -/ ring)
  have : kF z s i j q = fun x => kF z s i j q 0+(2*z*lb q*km s i*km s j-kk s i j 1+3/2*kk s i j 3)*x+(-3/2*kk s i j 2)*x^2+(-5/2*kk s i j 3)*x^3 := by ext x; simp only [kF]; /-> x : ℝ  ⊢ (long) -/ ring
  rw [this]; refine min_ends_sub_le (fun x hx => ⟨d _ _ _ _ x, d _ _ _ _ x, ?_⟩) (by positivity) hc
  --> x : ℝ;  hx : x ∈ Set.Icc a b
  --> ⊢ 2 * (-3 / 2 * kk s i j 2) + 2 * (3 * (-5 / 2 * kk s i j 3)) * x + 3 * 0 * x ^ 2 + 0 * x ^ 3 ≤ 3 * |kk s i j 2| + 15 * |kk s i j 3|
  have := ha.trans hx.1; have := hx.2.trans hb
  --> this✝ : -1 ≤ x;  this : x ≤ 1
  nlinarith [neg_abs_le (kk s i j 2), neg_abs_le (kk s i j 3), le_abs_self (kk s i j 3)]
lemma cvx {t a b m : ℝ} (h0 : 0 ≤ t) (h1 : t ≤ 1) (ha : m ≤ a) (hb : m ≤ b) : m ≤ (1-t)*a+t*b := by nlinarith
lemma chi_nn (h : Ker.Facts) (s x) : 0 ≤ chi s x := sum_nonneg fun k hk => mul_nonneg (h.2.2.2.2.2.2.1.2 k (mem_range.1 hk)).1 (le_max_left _ _)
lemma chi_le (h : Ker.Facts) (s) {x y} (e : x ≤ y) : chi s y ≤ chi s x := sle fun k hk => by
  --> ⊢ kW k * max 0 (min 1 (1 / 2 + (kR s - y) / (2 * kT k))) ≤ kW k * max 0 (min 1 (1 / 2 + (kR s - x) / (2 * kT k)))
  obtain ⟨a, b, -⟩ := h.2.2.2.2.2.2.1.2 k hk; /-> a : 0 ≤ kW k;  b : 0 < kT k -/ gcongr
lemma Wnn (h : Ker.Facts) {r : ℝ} (hr : 0 < r) : 0 ≤ 1/r-K0 r+kd0 := by
  simpa [h.1.2.2.1, h.1.2.2.2.1] using (line h (q := 0) (by norm_num) hr).1
lemma chain (y : ℕ → ℝ) (h : ∀ a < 6, ∀ b < a, y a+y b ≤ if b+1 < a then 0 else 1) : ∑ a ∈ range 6, max 0 (min 1 (y a)) ≤ 1 := by
  have e : ∀ n ≤ 6, ∀ b, (∀ a < b, y a ≤ 0) → b+n = 6 → ∑ a ∈ range 6, max 0 (min 1 (y a)) ≤ 1 := by
    have z a (p : y a ≤ 0) : max 0 (min 1 (y a)) = 0 := max_eq_left (min_le_of_right_le p)
    intro n; induction n with
    --> ⊢ 0 ≤ 6 → ∀ (b : ℕ), (∀ a < b, y a ≤ 0) → b + 0 = 6 → ∑ a ∈ range 6, max 0 (min 1 (y a)) ≤ 1
    | zero => intro _ b p e; rw [scg fun a ha => z a (p a (by omega))]; /-> a✝ : 0 ≤ 6;  b : ℕ;  p : ∀ a < b, y a ≤ 0;  e : b + 0 = 6  ⊢ ∑ i ∈ range 6, 0 ≤ 1 -/ simp
    | succ n ih =>
      --> n : ℕ
      --> ih : n ≤ 6 → ∀ (b : ℕ), (∀ a < b, y a ≤ 0) → b + n = 6 → ∑ a ∈ range 6, max 0 (min 1 (y a)) ≤ 1
      --> ⊢ n + 1 ≤ 6 → ∀ (b : ℕ), (∀ a < b, y a ≤ 0) → b + (n + 1) = 6 → ∑ a ∈ range 6, max 0 (min 1 (y a)) ≤ 1
      intro _ b p e
      --> a✝ : n + 1 ≤ 6;  b : ℕ;  p : ∀ a < b, y a ≤ 0;  e : b + (n + 1) = 6
      by_cases c : y b ≤ 0
      --> c : y b ≤ 0
      · exact ih (by omega) (b+1) (fun a ha => by grind) (by omega)
      --> c : ¬y b ≤ 0
      have k := h (b+1)
      --> k : b + 1 < 6 → ∀ b_1 < b + 1, y (b + 1) + y b_1 ≤ if b_1 + 1 < b + 1 then 0 else 1
      refine (sle (g := fun a => (if a = b then min 1 (y b) else 0)+if a = b+1 then 1-min 1 (y b) else 0) fun a ha => ?_).trans ?_
      --> a : ℕ;  ha : a < 6
      --> ⊢ max 0 (min 1 (y a)) ≤ (if a = b then min 1 (y b) else 0) + if a = b + 1 then 1 - min 1 (y b) else 0
      · have h1 := h a ha b; have h2 := p a; clear * - h1 h2 c; /-> h1 : b < a → y a + y b ≤ if b + 1 < a then 0 else 1;  h2 : a < b → y a ≤ 0 -/ grind
      --> ⊢ ∑ i ∈ range 6, ((if i = b then min 1 (y b) else 0) + if i = b + 1 then 1 - min 1 (y b) else 0) ≤ 1
      · simp only [sum_add_distrib, sum_ite_eq']; /-> ⊢ ((if b ∈ range 6 then min 1 (y b) else 0) + if b + 1 ∈ range 6 then 1 - min 1 (y b) else 0) ≤ 1 -/ split_ifs <;> linarith [min_le_left 1 (y b), le_min zero_le_one (not_le.1 c).le]
  exact e 6 le_rfl 0 (by simp) rfl
lemma pair (hM : Md.Facts) (h : Ker.Facts) {s i j t w u v c} (hs : s < 2) (ci : Cell s i t u) (cj : Cell s j w v) (ij : j ≤ i) (hc : |c| ≤ 1) :
    ∃ q < 256, ∃ z, 0 ≤ z ∧ z ≤ chi s (u+v) ∧ Kr s u v c ≤ z*(la q-lb q*(u^2+v^2-2*u*v*c))+kdl s := by
  have hL n hn := (hM.2.1 s (by omega) n hn).1
  --> hL : ∀ n < nM s, mL s n < 4
  obtain ⟨⟨-, -, a0, b0, c0, c1⟩, -, hR, -, hcm, H, -⟩ := id h
  --> a0 : la 0 = 0;  b0 : lb 0 = 0;  c0 : cm 0 = -1;  c1 : cm 128 = 1
  --> hR : ∀ s < 2, km s 0 = 0 ∧ km s (kN s + 1) ≤ km s (kN s) ∧ ∀ i < kN s + 1, 0 ≤ km s i ∧ (km s i < km s (i + 1) ∨ 10 ≤ km s (i + 1))
  --> hcm : ∀ c < 128, -1 ≤ cm c ∧ cm (c + 1) ≤ 1
  --> H : ∀ s < 2, ∀ i < kN s + 1, ∀ j < i + 1, ∀ c < 128, kl s i j c < 256 ∧ (kl s i j c = 0 ∨ km s (i + 1) + km s (j + 1) ≤ 8) ∧ ∀ a < 2, ∀ b < 2, kE s i j - kdl s ≤ min (kF2 (kch s i j) s (i + a) (j + b) (kl s i j c) (cm c)) (kF2 (kch s i j) s (i + a) (j + b) (kl s i j c) (cm (c + 1))) - kq s (i + a) (j + b) 6 * kh c
  obtain ⟨hi, t0, t1, ti, eu, gu⟩ := ci; obtain ⟨-, w0, w1, wj, ev, gv⟩ := cj
  --> hi : i < kN s + 1;  t0 : 0 ≤ t;  t1 : t ≤ 1;  ti : 0 ≤ km s (i + 1)
  --> eu : km s (i + 1) < 10 → u ≤ km s (i + 1) ∧ u = (1 - t) * km s i + t * km s (i + 1)
  --> gu : ∀ n < nM s, |Rd (mG s n) u - ((1 - t) * kg s n i + t * kg s n (i + 1))| ≤ ke s n i;  w0 : 0 ≤ w
  --> w1 : w ≤ 1;  wj : 0 ≤ km s (j + 1)
  --> ev : km s (j + 1) < 10 → v ≤ km s (j + 1) ∧ v = (1 - w) * km s j + w * km s (j + 1)
  --> gv : ∀ n < nM s, |Rd (mG s n) v - ((1 - w) * kg s n j + w * kg s n (j + 1))| ≤ ke s n j
  obtain ⟨k, hk, ck⟩ := exists_mesh_cell (x := c) (m := 128) cm (by norm_num) (by rw [c0, c1]; /-> ⊢ c ∈ Set.Icc (-1) 1 -/ exact abs_le.1 hc)
  --> k : ℕ;  hk : k < 128;  ck : c ∈ Set.Icc (cm k) (cm (k + 1))
  obtain ⟨hq, o, H⟩ := H s hs i hi j (by omega) k hk
  --> hq : kl s i j k < 256;  o : kl s i j k = 0 ∨ km s (i + 1) + km s (j + 1) ≤ 8
  --> H : ∀ a < 2, ∀ b < 2, kE s i j - kdl s ≤ min (kF2 (kch s i j) s (i + a) (j + b) (kl s i j k) (cm k)) (kF2 (kch s i j) s (i + a) (j + b) (kl s i j k) (cm (k + 1))) - kq s (i + a) (j + b) 6 * kh k
  generalize kl s i j k = q at *
  --> q : ℕ;  hq : q < 256;  o : q = 0 ∨ km s (i + 1) + km s (j + 1) ≤ 8
  --> H : ∀ a < 2, ∀ b < 2, kE s i j - kdl s ≤ min (kF2 (kch s i j) s (i + a) (j + b) q (cm k)) (kF2 (kch s i j) s (i + a) (j + b) q (cm (k + 1))) - kq s (i + a) (j + b) 6 * kh k
  generalize hz : kch s i j = z at H
  --> z : ℝ;  hz : kch s i j = z
  --> H : ∀ a < 2, ∀ b < 2, kE s i j - kdl s ≤ min (kF2 z s (i + a) (j + b) q (cm k)) (kF2 z s (i + a) (j + b) q (cm (k + 1))) - kq s (i + a) (j + b) 6 * kh k
  have z0 : 0 ≤ z := hz ▸ chi_nn h _ _
  have e1 : kF2 = kF := by ext; simp only [kF2, kF]; congr 1 <;> simp [kq] <;> ring
  have e2 i j : kq s i j 6*kh k = (3*|kk s i j 2|+15*|kk s i j 3|)*(cm (k+1)-cm k)^2/8 := by simp [kq, kh]; /-> ⊢ … * ((cm (k + 1) - cm k) ^ 2 / 8) = (3 * |kk s i j 2| + 15 * |kk s i j 3|) * (cm (k + 1) - cm k) ^ 2 / 8 -/ ring
  simp only [e1, e2] at H
  --> H : ∀ a < 2, ∀ b < 2, kE s i j - kdl s ≤ min (kF z s (i + a) (j + b) q (cm k)) (kF z s (i + a) (j + b) q (cm (k + 1))) - (3 * |kk s (i + a) (j + b) 2| + 15 * |kk s (i + a) (j + b) 3|) * (cm (k + 1) - cm k) ^ 2 / 8
  have F a ha b hb := (H a ha b hb).trans (cub z s (i+a) (j+b) q (hcm k hk).1 (hcm k hk).2 ck)
  --> F : ∀ a < 2, ∀ b < 2, kE s i j - kdl s ≤ kF z s (i + a) (j + b) q c
  have G := cvx t0 t1 (cvx w0 w1 (F 0 two_pos 0 two_pos) (F 0 two_pos 1 one_lt_two)) (cvx w0 w1 (F 1 one_lt_two 0 two_pos) (F 1 one_lt_two 1 one_lt_two))
  --> G : kE s i j - kdl s ≤ (1 - t) * ((1 - w) * kF z s (i + 0) (j + 0) q c + w * kF z s (i + 0) (j + 1) q c) + t * ((1 - w) * kF z s (i + 1) (j + 0) q c + w * kF z s (i + 1) (j + 1) q c)
  let P (i j) := ∑ n ∈ range (nM s), kap (mL s n)*(LP (mL s n) c*(kg s n i*kg s n j))
  have e i j : kF z s i j q c = z*(la q-lb q*(km s i*km s i+km s j*km s j-2*km s i*km s j*c))-P i j := by
    unfold kF; congr 1; simp only [kk, sum_mul, ← sum_add_distrib]; refine scg fun n hn => ?_
    --> n : ℕ;  hn : n < nM s
    --> ⊢ (if mL s n = 0 then kap 0 * (kg s n i * kg s n j) else 0) + (if mL s n = 1 then kap 1 * (kg s n i * kg s n j) else 0) * c + (if mL s n = 2 then kap 2 * (kg s n i * kg s n j) else 0) * ((3 * c * c - 1) / 2) + (if mL s n = 3 then kap 3 * (kg s n i * kg s n j) else 0) * ((5 * c * c - 3) * c / 2) = kap (mL s n) * (LP (mL s n) c * (kg s n i * kg s n j))
    have := hL n hn; /-> this : mL s n < 4 -/ interval_cases mL s n <;> simp [LP] <;> ring
  have K : Kr s u v c ≤ (1-t)*((1-w)*P i j+w*P i (j+1))+t*((1-w)*P (i+1) j+w*P (i+1) (j+1))+kE s i j := by
    simp only [P, kE, mul_sum, ← sum_add_distrib]; refine sle fun n hn => ?_
    --> n : ℕ;  hn : n < nM s  ⊢ (long)
    have x i (t : ℝ) (t0 : 0 ≤ t) (t1 : t ≤ 1) : |(1-t)*kg s n i+t*kg s n (i+1)| ≤ kx s n i := by
      obtain ⟨a, b⟩ := abs_le.1 (le_max_left _ _ : _ ≤ kx s n i); obtain ⟨c, d⟩ := abs_le.1 (le_max_right _ _ : _ ≤ kx s n i)
      --> hc : |c✝| ≤ 1;  ck : c✝ ∈ Set.Icc (cm k) (cm (k + 1))
      --> F : ∀ a < 2, ∀ b < 2, kE s i✝ j - kdl s ≤ kF z s (i✝ + a) (j + b) q c✝
      --> G : kE s i✝ j - kdl s ≤ (1 - t✝) * ((1 - w) * kF z s (i✝ + 0) (j + 0) q c✝ + w * kF z s (i✝ + 0) (j + 1) q c✝) + t✝ * ((1 - w) * kF z s (i✝ + 1) (j + 0) q c✝ + w * kF z s (i✝ + 1) (j + 1) q c✝)
      --> e : ∀ (i j : ℕ), kF z s i j q c✝ = z * (la q - lb q * (km s i * km s i + km s j * km s j - 2 * km s i * km s j * c✝)) - P i j
      --> a : -max |kg s n i| |kg s n (i + 1)| ≤ kg s n i;  b : kg s n i ≤ max |kg s n i| |kg s n (i + 1)|
      --> c : -max |kg s n i| |kg s n (i + 1)| ≤ kg s n (i + 1)
      --> d : kg s n (i + 1) ≤ max |kg s n i| |kg s n (i + 1)|
      exact abs_le.2 ⟨cvx t0 t1 a c, by have := cvx t0 t1 (neg_le_neg b) (neg_le_neg d); unfold kx at *; /-> this : -max |kg s n i| |kg s n (i + 1)| ≤ (1 - t) * -kg s n i + t * -kg s n (i + 1)  ⊢ (1 - t) * kg s n i + t * kg s n (i + 1) ≤ max |kg s n i| |kg s n (i + 1)| -/ linear_combination this⟩
    have m {a b A B : ℝ} (ha : |a| ≤ A) (hb : |b| ≤ B) : |a*b| ≤ A*B := by rw [abs_mul]; /-> ⊢ |a| * |b| ≤ A * B -/ exact mul_le_mul ha hb (abs_nonneg _) ((abs_nonneg _).trans ha)
    have m' {a b A B : ℝ} (ha : |a| ≤ A) (hb : |b| ≤ B) := mul_le_mul_of_nonneg_left (le_of_abs_le (m (LP_le (hL n hn) hc) (m ha hb))) (kap_pos (mL s n)).le
    --> m' : ∀ {a b A B : ℝ}, |a| ≤ A → |b| ≤ B → kap (mL s n) * (LP (mL s n) c * (a * b)) ≤ kap (mL s n) * (1 * (A * B))
    --> ⊢ (long)
    linear_combination m' (x i t t0 t1) (gv n hn)+m' (gu n hn) (x j w w0 w1)+m' (gu n hn) (gv n hn)
  simp only [e, add_zero] at G
  refine ⟨q, hq, ?_⟩
  --> ⊢ ∃ z, 0 ≤ z ∧ z ≤ chi s (u + v) ∧ Kr s u v c ≤ z * (la q - lb q * (u ^ 2 + v ^ 2 - 2 * u * v * c)) + kdl s
  rcases o with rfl | o
  --> hq : 0 < 256
  --> H : ∀ a < 2, ∀ b < 2, kE s i j - kdl s ≤ min (kF z s (i + a) (j + b) 0 (cm k)) (kF z s (i + a) (j + b) 0 (cm (k + 1))) - …
  --> F : ∀ a < 2, ∀ b < 2, kE s i j - kdl s ≤ kF z s (i + a) (j + b) 0 c
  --> e : ∀ (i j : ℕ), kF z s i j 0 c = z * (la 0 - lb 0 * …) - P i j
  --> ⊢ ∃ z, 0 ≤ z ∧ z ≤ chi s (u + v) ∧ Kr s u v c ≤ z * (la 0 - lb 0 * (u ^ 2 + v ^ 2 - 2 * u * v * c)) + kdl s
  · rw [a0, b0] at G; exact ⟨0, le_rfl, chi_nn h _ _, by linear_combination G+K⟩
  --> o : km s (i + 1) + km s (j + 1) ≤ 8
  · obtain ⟨u1, u2⟩ := eu (by linarith); obtain ⟨v1, v2⟩ := ev (by linarith)
    --> u1 : u ≤ km s (i + 1);  u2 : u = (1 - t) * km s i + t * km s (i + 1);  v1 : v ≤ km s (j + 1)
    --> v2 : v = (1 - w) * km s j + w * km s (j + 1)
    have := (line h hq one_pos).2; have := sub_nonneg.2 t1; have := sub_nonneg.2 w1
    --> this✝¹ : 0 ≤ lb q;  this✝ : 0 ≤ 1 - t;  this : 0 ≤ 1 - w
    have p : 0 ≤ z*lb q*(t*(1-t)*(km s i-km s (i+1))^2+w*(1-w)*(km s j-km s (j+1))^2) := by positivity
    refine ⟨z, z0, hz ▸ chi_le h s (by linarith), ?_⟩; rw [u2, v2] at K ⊢; /-> K : Kr s ((1 - t) * km s i + t * km s (i + 1)) ((1 - w) * km s j + w * km s (j + 1)) c ≤ …  ⊢ Kr s ((1 - t) * km s i + t * km s (i + 1)) ((1 - w) * km s j + w * km s (j + 1)) c ≤ z * (la q - lb q * (((1 - t) * km s i + t * km s (i + 1)) ^ 2 + ((1 - w) * km s j + w * km s (j + 1)) ^ 2 - 2 * ((1 - t) * km s i + t * km s (i + 1)) * ((1 - w) * km s j + w * km s (j + 1)) * c)) + kdl s -/ linear_combination G+K+p
lemma atom (hM : Md.Facts) (h : Ker.Facts) {s} (hs : s < 2) (A : Space) {x y : Space} (xy : x ≠ y) :
    KA s A x y ≤ chi s (‖x-A‖+‖y-A‖)*(1/‖x-y‖-K0 ‖x-y‖+kd0)+kdl s := by
  have hc : |dot (hat (x-A)) (hat (y-A))| ≤ 1 := by simpa [dot_eq, hat_norm] using abs_real_inner_le_norm (hat (x-A)) (hat (y-A))
  have d : ‖x-y‖^2 = ‖x-A‖^2+‖y-A‖^2-2*‖x-A‖*‖y-A‖*dot (hat (x-A)) (hat (y-A)) := by
    rw [dot_eq, mul_assoc, ← real_inner_smul_right, mul_assoc, ← real_inner_smul_left, hat_smul, hat_smul, ← sub_sub_sub_cancel_right x y A, norm_sub_sq_real]; /-> ⊢ ‖x - A‖ ^ 2 - 2 * inner ℝ (x - A) (y - A) + ‖y - A‖ ^ 2 = ‖x - A‖ ^ 2 + ‖y - A‖ ^ 2 - 2 * inner ℝ (x - A) (y - A) -/ ring
  obtain ⟨i, t, ci⟩ := cell h hs (norm_nonneg (x-A)); obtain ⟨j, w, cj⟩ := cell h hs (norm_nonneg (y-A))
  --> i : ℕ;  t : ℝ;  ci : Cell s i t ‖x - A‖;  j : ℕ;  w : ℝ;  cj : Cell s j w ‖y - A‖
  obtain ⟨q, hq, z, z0, o, k⟩ : ∃ q < 256, ∃ z, 0 ≤ z ∧ z ≤ chi s (‖x-A‖+‖y-A‖) ∧ KA s A x y ≤ z*(la q-lb q*‖x-y‖^2)+kdl s := by
    rw [KA_eq hM (by omega), d]; rcases le_total j i with e | e
    --> e : j ≤ i
    --> ⊢ ∃ q < 256, ∃ z, 0 ≤ z ∧ z ≤ chi s (‖x - A‖ + ‖y - A‖) ∧ Kr s ‖x - A‖ ‖y - A‖ (dot (hat (x - A)) (hat (y - A))) ≤ z * (la q - lb q * (‖x - A‖ ^ 2 + ‖y - A‖ ^ 2 - 2 * ‖x - A‖ * ‖y - A‖ * dot (hat (x - A)) (hat (y - A)))) + kdl s
    · exact pair hM h hs ci cj e hc
    --> e : i ≤ j
    --> ⊢ ∃ q < 256, ∃ z, 0 ≤ z ∧ z ≤ chi s (‖x - A‖ + ‖y - A‖) ∧ Kr s ‖x - A‖ ‖y - A‖ (dot (hat (x - A)) (hat (y - A))) ≤ z * (la q - lb q * (‖x - A‖ ^ 2 + ‖y - A‖ ^ 2 - 2 * ‖x - A‖ * ‖y - A‖ * dot (hat (x - A)) (hat (y - A)))) + kdl s
    · obtain ⟨q, hq, z, z0, o, k⟩ := pair hM h hs cj ci e hc
      --> q : ℕ;  hq : q < 256;  z : ℝ;  z0 : 0 ≤ z;  o : z ≤ chi s (‖y - A‖ + ‖x - A‖)
      --> k : Kr s ‖y - A‖ ‖x - A‖ (dot (hat (x - A)) (hat (y - A))) ≤ z * (la q - lb q * (‖y - A‖ ^ 2 + ‖x - A‖ ^ 2 - 2 * ‖y - A‖ * ‖x - A‖ * dot (hat (x - A)) (hat (y - A)))) + kdl s
      refine ⟨q, hq, z, z0, by rwa [add_comm], ?_⟩; simp only [Kr, mul_comm (Rd _ ‖y-A‖)] at k ⊢; /-> k : ∑ x_1 ∈ range (nM s), kap (mL s x_1) * (LP (mL s x_1) (dot (hat (x - A)) (hat (y - A))) * (Rd (mG s x_1) ‖x - A‖ * Rd (mG s x_1) ‖y - A‖)) ≤ …  ⊢ ∑ n ∈ range (nM s), kap (mL s n) * (LP (mL s n) (dot (hat (x - A)) (hat (y - A))) * (Rd (mG s n) ‖x - A‖ * Rd (mG s n) ‖y - A‖)) ≤ … -/ linarith
  linarith [mul_le_mul_of_nonneg_left (line h hq (norm_sub_pos_iff.2 xy)).1 z0, mul_le_mul_of_nonneg_right o (Wnn h (norm_sub_pos_iff.2 xy))]
theorem kernel (hM : Md.Facts) (h : Ker.Facts) {x y : Space} (xy : x ≠ y) : K0 ‖x-y‖+∑ a ∈ range 19, KA (spc a) (pt a) x y ≤ 1/‖x-y‖+(kd0+∑ a ∈ range 6, kdl (spc a)) := by
  obtain ⟨⟨-, -, a0, b0, -⟩, -, -, -, -, -, H, z, -⟩ := id h
  --> a0 : la 0 = 0;  b0 : lb 0 = 0
  --> H : ∑ k ∈ range 5, kW k ≤ 1 ∧ ∀ k < 5, 0 ≤ kW k ∧ 0 < kT k ∧ ∀ a < 6, ∀ b < a, (kR (spc a) + kR (spc b) + if b + 1 < a then 2 * kT k else 0) ≤ 2 * √(nD a b)
  --> z : nM 2 = 0
  have W := (line h (q := 0) (by norm_num) (norm_sub_pos_iff.2 xy)).1
  --> W : la 0 - lb 0 * ‖x - y‖ ^ 2 ≤ 1 / ‖x - y‖ - K0 ‖x - y‖ + kd0
  simp only [a0, b0, zero_mul, sub_zero] at W
  --> W : 0 ≤ 1 / ‖x - y‖ - K0 ‖x - y‖ + kd0
  have k := sle (n := 6) fun a ha => atom hM h (s := spc a) (by unfold spc; split_ifs <;> omega) (pt a) xy
  --> k : ∑ i ∈ range 6, KA (spc i) (pt i) x y ≤ ∑ i ∈ range 6, (chi (spc i) (‖x - pt i‖ + ‖y - pt i‖) * (1 / ‖x - y‖ - K0 ‖x - y‖ + kd0) + kdl (spc i))
  rw [sum_add_distrib, ← sum_mul] at k
  --> k : … ≤ (∑ i ∈ range 6, …) * (1 / ‖x - y‖ - K0 ‖x - y‖ + kd0) + ∑ x ∈ range 6, kdl (spc x)
  have c : ∑ a ∈ range 6, chi (spc a) (‖x-pt a‖+‖y-pt a‖) ≤ 1 := by
    unfold chi; rw [sum_comm]; refine (sle fun k hk => ?_).trans H.1
    --> k : ℕ;  hk : k < 5
    --> ⊢ ∑ x_1 ∈ range 6, kW k * max 0 (min 1 (1 / 2 + (kR (spc x_1) - (‖x - pt x_1‖ + ‖y - pt x_1‖)) / (2 * kT k))) ≤ kW k
    obtain ⟨w, T, H⟩ := H.2 k hk
    --> w : 0 ≤ kW k;  T : 0 < kT k
    --> H : ∀ a < 6, ∀ b < a, (kR (spc a) + kR (spc b) + if b + 1 < a then 2 * kT k else 0) ≤ 2 * √(nD a b)
    rw [← mul_sum]; refine mul_le_of_le_one_right w (chain _ fun a ha b hb => ?_)
    --> a : ℕ;  ha : a < 6;  b : ℕ;  hb : b < a
    --> ⊢ 1 / 2 + (kR (spc a) - (‖x - pt a‖ + ‖y - pt a‖)) / (2 * kT k) + (1 / 2 + (kR (spc b) - (‖x - pt b‖ + ‖y - pt b‖)) / (2 * kT k)) ≤ if b + 1 < a then 0 else 1
    have H := H a ha b hb
    --> H : (kR (spc a) + kR (spc b) + if b + 1 < a then 2 * kT k else 0) ≤ 2 * √(nD a b)
    rw [nD_eq, sqrt_sq (norm_nonneg _)] at H
    --> H : (kR (spc a) + kR (spc b) + if b + 1 < a then 2 * kT k else 0) ≤ 2 * ‖pt a - pt b‖
    have t := dist_triangle_left (pt a) (pt b); simp only [dist_eq_norm] at t
    --> t : ∀ (z : Space), ‖pt a - pt b‖ ≤ ‖z - pt a‖ + ‖z - pt b‖
    split_ifs at H ⊢ <;> field_simp <;> linarith [t x, t y]
  have := mul_le_of_le_one_left W c
  --> this : (∑ a ∈ range 6, chi (spc a) (‖x - pt a‖ + ‖y - pt a‖)) * (1 / ‖x - y‖ - K0 ‖x - y‖ + kd0) ≤ 1 / ‖x - y‖ - K0 ‖x - y‖ + kd0
  have e a : KA (spc (6+a)) (pt (6+a)) x y = 0 := by rw [show spc (6+a) = 2 by unfold spc; split_ifs <;> omega, KA, z]; /-> ⊢ ∑ n ∈ range 0, ∑ M ∈ range (2 * mL 2 n + 1), TH (pt (6 + a)) (mL 2 n) M (Rd (mG 2 n)) x * TH (pt (6 + a)) (mL 2 n) M (Rd (mG 2 n)) y = 0 -/ rfl
  rw [sum_range_add _ 6 13]; simp only [e, sum_const_zero]; /-> ⊢ K0 ‖x - y‖ + (∑ x_1 ∈ range 6, KA (spc x_1) (pt x_1) x y + 0) ≤ … -/ linarith
end Ke
end

-- Module Low
def Low.Facts : Prop :=
  (((0 : ℝ) < (Numerics.«eps»)) ∧ ((∀ «a» : ℕ, «a» < (19 : ℕ) → ((Numerics.«nZ» «a») = (Numerics.«sZ» (Numerics.«spc» «a»)))) ∧ ((∀ «a» : ℕ, «a» < (5 : ℕ) → ((0 : ℝ) < (Numerics.«kw» «a»))) ∧ (∀ «b» : ℕ, «b» < (6 : ℕ) → ((0 : ℝ) < (Numerics.«rwd» «b»)))))) ∧
  (∀ «s» : ℕ, … (the rest restates the numerics in Lean)
section
open QM Finset Real Numerics
namespace Lo
noncomputable def gM (a n M : ℕ) := TH (pt a) (mL (spc a) n) M (Rd (mG (spc a) n))
@[fun_prop] lemma gM_slow (a n M) (i : Fin 58) : Slow fun x : Config 58 => gM a n M (x i) := by
  have r : Rapid (gM a n M) := by unfold gM; /-> ⊢ Rapid (TH (pt a) (mL (spc a) n) M (Rd (mG (spc a) n))) -/ fun_prop
  obtain ⟨C, h⟩ := St.bdd r; /-> C : ℝ;  h : ∀ (y : Space), |gM a n M y| ≤ C -/ exact .of_bounded (r.measurable.comp (by fun_prop)) C fun _ => h _
noncomputable def ref (s : ℕ) (r : ℝ) := ∑ a ∈ range 5, ∑ b ∈ range 6, kc a*rq s b*softCoulomb (1/√(kw a+rwd b)) r
variable (hM : Md.Facts) (hK : Ker.Facts) (h : Low.Facts)
include hM hK h in
lemma pot {a} (ha : a < 19) {x} (hx : x ≠ pt a) : vB (spc a)-(UA (spc a) (pt a) x+vd*(1/‖x-pt a‖^2)) ≤ ref (spc a) ‖x-pt a‖-nZ a/‖x-pt a‖+∑ n ∈ range (nM (spc a)), ∑ M ∈ range (2*mL (spc a) n+1), (mc (spc a) n*gM a n M x-gM a n M x^2/2) := by
  have hs := spc_lt a; have r0 := norm_sub_pos_iff.2 hx; have hw := hat_norm (x-pt a)
  --> hs : spc a < 3;  r0 : 0 < ‖x - pt a‖;  hw : ‖hat (x - pt a)‖ = 1
  simp only [gM, TH, UA, h.1.2.1 a ha]; generalize spc a = s at *; generalize ‖x-pt a‖ = r at *; generalize hat (x-pt a) = w at *
  --> s : ℕ;  hs : s < 3;  r : ℝ;  r0 : 0 < r;  w : Space;  hw : ‖w‖ = 1
  --> ⊢ vB s - (GS s (uc s) r + vd * (1 / r ^ 2)) ≤ ref s r - sZ s / r + ∑ n ∈ range (nM s), ∑ M ∈ range (2 * mL s n + 1), (mc s n * (Rd (mG s n) r * Y (mL s n) M w) - (Rd (mG s n) r * Y (mL s n) M w) ^ 2 / 2)
  obtain ⟨z, e, H⟩ := h.2.1 s hs
  --> z : vr s 0 = 0;  e : vr s (vN + 1) ≤ vr s vN
  --> H : ∀ i < vN + 1, 0 ≤ vr s i ∧ (10 ≤ vr s i ∨ vr s i < vr s (i + 1)) ∧ vB s ≤ vP s (vr s i) (vr s (i + 1)) 0 + ∑ k ∈ range 3, min 0 (vP s (vr s i) (vr s (i + 1)) (k + 1)) + vG s (vr s i) (vr s (i + 1))
  obtain ⟨i, hi, u, v⟩ := cover (vr s) vN (z.trans_le r0.le) e
  --> i : ℕ;  hi : i < vN + 1;  u : vr s i ≤ r;  v : vr s i < vr s (i + 1) → r ≤ vr s (i + 1)
  obtain ⟨p, o, H⟩ := H i hi
  --> p : 0 ≤ vr s i;  o : 10 ≤ vr s i ∨ vr s i < vr s (i + 1)
  --> H : vB s ≤ vP s (vr s i) (vr s (i + 1)) 0 + ∑ k ∈ range 3, min 0 (vP s (vr s i) (vr s (i + 1)) (k + 1)) + vG s (vr s i) (vr s (i + 1))
  have m : Minorant 0 3 (fun r => vd/r^2+-sZ s/r+GS s (uc s) r+ref s r) (vP s) := ((minorant_poles vd (-sZ s) (.inl (div_pos h.1.1 (by norm_num)))).add (.sum fun t _ => minorant_gaussian _ (ub_nn s t))).add (.sum fun _ _ => .sum fun _ _ => minorant_soft _ _)
  have m := m.le_on_cell le_rfl p r0 u v
  --> m : vP s (vr s i) (vr s (i + 1)) 0 + ∑ k ∈ range 3, min 0 (vP s (vr s i) (vr s (i + 1)) (k + 1)) ≤ …
  refine le_trans (b := _+vG s (vr s i) (vr s (i+1))) (by linear_combination H+m) (add_le_add (le_refl (ref s r-sZ s/r)) (sle fun n hn => ?_))
  --> n : ℕ;  hn : n < nM s
  --> ⊢ (if 10 ≤ vr s i then vq s n 0 (rtl (mG s n)) else vq s n (rdv (mG s n) 0 (vr s i)) ((vr s (i + 1) - vr s i) * rbd (mG s n) 2 1 (vr s i) (vr s (i + 1)))) ≤ …
  have L := (hM.2.1 s hs n hn).1
  --> L : mL s n < 4
  have y : ∑ M ∈ range (2*mL s n+1), Y (mL s n) M w^2 = kap (mL s n) := by
    simp only [sq]; rw [addY (by omega) hw hw, dot_eq, real_inner_self_eq_norm_sq, hw]; /-> ⊢ kap (mL s n) * LP (mL s n) (1 ^ 2) = kap (mL s n) -/ interval_cases mL s n <;> norm_num [LP]
  have c : ∑ M ∈ range (2*mL s n+1), mc s n*(Rd (mG s n) r*Y (mL s n) M w) = mc s n*y00*Rd (mG s n) r := by
    by_cases e : mL s n = 0
    --> e : mL s n = 0
    · rw [e, sum_range_one, Y0_0, y00]; /-> ⊢ mc s n * (Rd (mG s n) r * (√(1 / 4 / π) * 1)) = mc s n * √(1 / 4 / π) * Rd (mG s n) r -/ ring
    --> e : ¬mL s n = 0
    · simp [mc, e]
  rw [sum_sub_distrib, c, ← sum_div]; simp only [mul_pow]; rw [← mul_sum, y]
  --> ⊢ … ≤ mc s n * y00 * Rd (mG s n) r - Rd (mG s n) r ^ 2 * kap (mL s n) / 2
  have k {G g e : ℝ} (k : |G-g| ≤ e) : vq s n g e ≤ mc s n*y00*G-G^2*kap (mL s n)/2 := by
    have a := mul_le_mul_of_nonneg_left (pow_le_pow_left₀ (abs_nonneg _) k 2) (kap_pos (mL s n)).le
    --> ha : a✝ < 19;  hx : x ≠ pt a✝;  a : kap (mL s n) * |G - g| ^ 2 ≤ kap (mL s n) * e ^ 2
    have b := mul_le_mul_of_nonneg_left k (abs_nonneg (mc s n*y00-kap (mL s n)*g))
    --> b : |mc s n * y00 - kap (mL s n) * g| * |G - g| ≤ |mc s n * y00 - kap (mL s n) * g| * e
    rw [sq_abs] at a; rw [← abs_mul] at b; unfold vq; /-> a : kap (mL s n) * (G - g) ^ 2 ≤ kap (mL s n) * e ^ 2;  b : |(mc s n * y00 - kap (mL s n) * g) * (G - g)| ≤ |mc s n * y00 - kap (mL s n) * g| * e  ⊢ mc s n * y00 * g - kap (mL s n) * g ^ 2 / 2 - |mc s n * y00 - kap (mL s n) * g| * e - kap (mL s n) * e ^ 2 / 2 ≤ … -/ linarith [(abs_le.1 b).1]
  split_ifs with t <;> apply k
  --> t : 10 ≤ vr s i  ⊢ |Rd (mG s n) r - 0| ≤ rtl (mG s n)
  · rw [sub_zero]; /-> ⊢ |Rd (mG s n) r| ≤ rtl (mG s n) -/ exact rtl_le (hK.2.2.2.1 s hs n hn) (t.trans u)
  --> t : ¬10 ≤ vr s i
  --> ⊢ |Rd (mG s n) r - rdv (mG s n) 0 (vr s i)| ≤ (vr s (i + 1) - vr s i) * rbd (mG s n) 2 1 (vr s i) (vr s (i + 1))
  · rw [← rdv0]; /-> ⊢ |rdv (mG s n) 0 r - rdv (mG s n) 0 (vr s i)| ≤ … -/ exact rdv_mv (rbd_le _ 2 1 p) ⟨u, v (o.resolve_left t)⟩
lemma prs {N} (f : Fin N → Fin N → ℝ) (s : ∀ i j, f i j = f j i) : ∑ i, ∑ j ∈ Iio i, f i j = (∑ i, ∑ j, f i j-∑ i, f i i)/2 := …  -- left out, as it's much like another proof
include h in
lemma ons {N} (x : Config N) : 2*∑ i, ∑ a ∈ range 19, ref (spc a) ‖x i-pt a‖ ≤ ∑ i, ∑ j, K0 ‖x i-x j‖+eref := by
  let w : (Fin N × Fin 5) ⊕ (ℕ × Fin 6) → ℝ := Sum.elim (fun p => kw p.2) fun p => rwd p.2
  have := (posKernel_cloud_coulomb (Sum.elim (fun p => x p.1) fun p => pt p.1) (s := w) (by rintro (p | p); exacts [h.1.2.2.1 _ p.2.2, h.1.2.2.2 _ p.2.2])).sum_nonneg ((univ ×ˢ univ).disjSum (range 19 ×ˢ univ)) (Sum.elim (fun p : Fin N × Fin 5 => kc p.2) fun p : ℕ × Fin 6 => -rq (spc p.1) p.2) id
  --> this : 0 ≤ ∑ i ∈ (univ ×ˢ univ).disjSum (range 19 ×ˢ univ), ∑ j ∈ (univ ×ˢ univ).disjSum (range 19 ×ˢ univ), Sum.elim (fun p => kc ↑p.2) (fun p => -rq (spc p.1) ↑p.2) i * softCoulomb (1 / √(w (id i) + w (id j))) ‖Sum.elim (fun p => x p.1) (fun p => pt p.1) (id i) - Sum.elim (fun p => x p.1) (fun p => pt p.1) (id j)‖ * Sum.elim (fun p => kc ↑p.2) (fun p => -rq (spc p.1) ↑p.2) j
  simp only [sum_disjSum, sum_add_distrib, id, w, Sum.elim_inl, Sum.elim_inr, mul_neg, neg_mul, sum_neg_distrib] at this
  rw [sum_comm (s := range 19 ×ˢ univ) (t := univ ×ˢ univ)] at this
  simp only [sum_product, sum_comm (s := (univ : Finset (Fin 5))) (t := range 19), sum_comm (s := (univ : Finset (Fin 5))) (t := (univ : Finset (Fin N))), norm_sub_rev (pt _) (x _), add_comm (rwd _) (kw _), mul_right_comm (kc _) (softCoulomb _ _), mul_rotate (kc _) (rq _ _) _ |>.symm] at this
  simp only [eref, ref, K0, nD_eq, soft_eq _ (norm_nonneg _), sum_range (n := 5), sum_range (n := 6)]; /-> ⊢ 2 * ∑ x_1, ∑ a ∈ range 19, ∑ i, ∑ i_1, kc ↑i * rq (spc a) ↑i_1 * softCoulomb (1 / √(kw ↑i + rwd ↑i_1)) ‖x x_1 - pt a‖ ≤ ∑ x_1, ∑ j, ∑ i, ∑ i_1, kc ↑i * kc ↑i_1 * softCoulomb (1 / √(kw ↑i + kw ↑i_1)) ‖x x_1 - x j‖ + ∑ x ∈ range 19, ∑ i, ∑ x_1 ∈ range 19, ∑ i_1, rq (spc x) ↑i * softCoulomb (1 / √(rwd ↑i + rwd ↑i_1)) ‖pt x - pt x_1‖ * rq (spc x_1) ↑i_1 -/ linarith
noncomputable def vv (y : Space) := ∑ a ∈ range 19, (UA (spc a) (pt a) y+vd*(1/‖y-pt a‖^2))
@[fun_prop] lemma vv_w : Weight vv := by unfold vv; /-> ⊢ Weight fun y => ∑ a ∈ range 19, (UA (spc a) (pt a) y + vd * (1 / ‖y - pt a‖ ^ 2)) -/ fun_prop
include hM hK h in
lemma point (x : Config 58) (d : ∀ i j, i ≠ j → x i ≠ x j) (o : ∀ i a, x i ≠ pt a) :
    econ+(∑ a ∈ range 19, ∑ n ∈ range (nM (spc a)), ∑ M ∈ range (2*mL (spc a) n+1), (∑ i, gM a n M (x i)-mc (spc a) n)^2)/2 ≤ coulomb nuclei x+nuclearRepulsion nuclei+∑ i, vv (x i) := by
  have k := sum_le_sum (s := univ) fun i _ => sum_le_sum (s := Iio i) fun j hj => Ke.kernel hM hK (d i j (mem_Iio.1 hj).ne')
  --> k : ∑ i, ∑ i_1 < i, (K0 ‖x i - x i_1‖ + ∑ a ∈ range 19, KA (spc a) (pt a) (x i) (x i_1)) ≤ ∑ i, ∑ i_1 < i, (1 / ‖x i - x i_1‖ + (kd0 + ∑ a ∈ range 6, kdl (spc a)))
  have p := sum_le_sum (s := univ) fun i _ => sle fun a ha => pot hM hK h ha (o i a)
  --> p : ∑ i, ∑ i_1 ∈ range 19, (vB (spc i_1) - (UA (spc i_1) (pt i_1) (x i) + vd * (1 / ‖x i - pt i_1‖ ^ 2))) ≤ ∑ i, ∑ i_1 ∈ range 19, (ref (spc i_1) ‖x i - pt i_1‖ - nZ i_1 / ‖x i - pt i_1‖ + ∑ n ∈ range (nM (spc i_1)), ∑ M ∈ range (2 * mL (spc i_1) n + 1), (mc (spc i_1) n * gM i_1 n M (x i) - gM i_1 n M (x i) ^ 2 / 2))
  have c (t : ℝ) : ∑ i : Fin 58, ∑ j ∈ Iio i, t = 1653*t := by rw [prs _ fun _ _ => rfl]; simp; /-> ⊢ (58 * (58 * t) - 58 * t) / 2 = 1653 * t -/ ring
  simp only [sum_add_distrib, c] at k; rw [prs _ fun i j => by rw [norm_sub_rev]] at k
  --> k : (∑ i, ∑ j, K0 ‖x i - x j‖ - ∑ i, K0 ‖x i - x i‖) / 2 + ∑ x_1, ∑ x_2 < x_1, ∑ a ∈ range 19, KA (spc a) (pt a) (x x_1) (x x_2) ≤ ∑ x_1, ∑ x_2 < x_1, 1 / ‖x x_1 - x x_2‖ + (1653 * kd0 + 1653 * ∑ a ∈ range 6, kdl (spc a))
  have e : ∑ i, ∑ j ∈ Iio i, ∑ a ∈ range 19, KA (spc a) (pt a) (x i) (x j) = (∑ a ∈ range 19, ∑ n ∈ range (nM (spc a)), ∑ M ∈ range (2*mL (spc a) n+1), (∑ i, gM a n M (x i)-mc (spc a) n)^2)/2-∑ a ∈ range 19, ∑ n ∈ range (nM (spc a)), ∑ M ∈ range (2*mL (spc a) n+1), mc (spc a) n^2/2+∑ i, ∑ a ∈ range 19, ∑ n ∈ range (nM (spc a)), ∑ M ∈ range (2*mL (spc a) n+1), (mc (spc a) n*gM a n M (x i)-gM a n M (x i)^2/2) := by
    have (s : Finset (Fin 58)) (t : Finset ℕ) (f : Fin 58 → ℕ → ℝ) := sum_comm (s := s) (t := t) (f := f)
    --> this : ∀ (s : Finset (Fin 58)) (t : Finset ℕ) (f : Fin 58 → ℕ → ℝ), ∑ x ∈ s, ∑ y ∈ t, f x y = ∑ y ∈ t, ∑ x ∈ s, f x y
    simp only [KA, ← gM.eq_1, this, sum_div, ← sum_sub_distrib, ← sum_add_distrib]
    --> ⊢ ∑ x_1 ∈ range 19, ∑ x_2 ∈ range (nM (spc x_1)), ∑ y ∈ range (2 * mL (spc x_1) x_2 + 1), ∑ x_3, ∑ x_4 < x_3, gM x_1 x_2 y (x x_3) * gM x_1 x_2 y (x x_4) = ∑ x_1 ∈ range 19, ∑ x_2 ∈ range (nM (spc x_1)), ∑ x_3 ∈ range (2 * mL (spc x_1) x_2 + 1), ((∑ i, gM x_1 x_2 x_3 (x i) - mc (spc x_1) x_2) ^ 2 / 2 - mc (spc x_1) x_2 ^ 2 / 2 + ∑ x_4, (mc (spc x_1) x_2 * gM x_1 x_2 x_3 (x x_4) - gM x_1 x_2 x_3 (x x_4) ^ 2 / 2))
    refine scg fun a _ => scg fun n _ => scg fun M _ => ?_
    --> a : ℕ;  x✝² : a < 19;  n : ℕ;  x✝¹ : n < nM (spc a);  M : ℕ;  x✝ : M < 2 * mL (spc a) n + 1
    --> ⊢ ∑ x_1, ∑ x_2 < x_1, gM a n M (x x_1) * gM a n M (x x_2) = (∑ i, gM a n M (x i) - mc (spc a) n) ^ 2 / 2 - mc (spc a) n ^ 2 / 2 + ∑ x_1, (mc (spc a) n * gM a n M (x x_1) - gM a n M (x x_1) ^ 2 / 2)
    rw [prs _ fun _ _ => mul_comm _ _, ← sum_mul_sum, sum_sub_distrib, ← mul_sum, ← sum_div]; simp only [sq]; /-> ⊢ ((∑ i, gM a n M (x i)) * ∑ i, gM a n M (x i) - ∑ i, gM a n M (x i) * gM a n M (x i)) / 2 = … * (∑ i, gM a n M (x i) - mc (spc a) n) / 2 - mc (spc a) n * mc (spc a) n / 2 + (mc (spc a) n * ∑ i, gM a n M (x i) - (∑ x_1, gM a n M (x x_1) * gM a n M (x x_1)) / 2) -/ ring
  have z : ∑ a ∈ range 5, ∑ b ∈ range 5, kc a*kc b*soft (kw a+kw b) 0 = K0 0 := scg fun _ _ => scg fun _ _ => by rw [← soft_eq _ le_rfl]; /-> x✝³ : ℕ;  x✝² : x✝³ < 5;  x✝¹ : ℕ;  x✝ : x✝¹ < 5  ⊢ kc x✝³ * kc x✝¹ * soft (kw x✝³ + kw x✝¹) 0 = kc x✝³ * kc x✝¹ * soft (kw x✝³ + kw x✝¹) (0 ^ 2) -/ simp
  have c (t : ℝ) : ∑ i : Fin 58, t = 58*t := by simp
  rw [enuc_eq, econ, z, coulomb, nuc_eq]; simp only [sum_nucleiOf, ← pt.eq_1, vv]
  --> ⊢ enuc - eref / 2 - 29 * K0 0 - 1653 * (kd0 + ∑ a ∈ range 6, kdl (spc a)) + 58 * ∑ a ∈ range 19, vB (spc a) - ∑ a ∈ range 19, ∑ n ∈ range (nM (spc a)), ∑ m ∈ range (2 * mL (spc a) n + 1), mc (spc a) n ^ 2 / 2 + … ≤ ∑ x_1, (∑ j < x_1, 1 / ‖x x_1 - x j‖ - ∑ x_2 ∈ range 19, nZ x_2 / ‖x x_1 - pt x_2‖) + enuc + ∑ i, ∑ a ∈ range 19, (UA (spc a) (pt a) (x i) + vd * (1 / ‖x i - pt a‖ ^ 2))
  rw [e] at k; simp only [sum_add_distrib, sum_sub_distrib, sub_self, norm_zero, c] at k p ⊢
  --> ⊢ … ≤ ∑ x_1, ∑ j < x_1, 1 / ‖x x_1 - x j‖ - ∑ x_1, … + enuc + (∑ x_1, ∑ x_2 ∈ range 19, UA (spc x_2) (pt x_2) (x x_1) + ∑ x_1, ∑ x_2 ∈ range 19, vd * (1 / ‖x x_1 - pt x_2‖ ^ 2))
  linarith [ons h x]
include hM hK h in
theorem lower (hC : Chan.Facts) (hT : Mat.Facts) (hO : One.Facts) : elow ≤ quantity := by
  refine (regular_molecule 58 29 nuclei).le_groundEnergy_iff_states.2 fun ψ ⟨s1, s2, pa, n1⟩ => ?_
  --> ψ : (Fin 58 → Space) → ℝ;  x✝ : (molecule 58 29 nuclei).IsState ψ;  s1 : ContDiff ℝ (↑⊤) ψ
  --> s2 : HasCompactSupport ψ;  pa : (molecule 58 29 nuclei).Allowed ψ
  --> n1 : ∫ (x : Fin 58 → Space), ψ x ^ 2 = 1  ⊢ elow ≤ (molecule 58 29 nuclei).energy ψ
  have t : Test ψ := ⟨s1, s2⟩
  let S : St := ⟨ψ, t, pa, n1⟩
  have W := (regular_molecule 58 29 nuclei).weight
  --> W : Weight (molecule 58 29 nuclei).potential
  have one u (hu : Test u) : ∫ y, vv y*u y^2 ≤ (∫ y, 1*gradSq u y)/2+kapp*(∫ y, u y^2)+∑ a ∈ range 19, ∑ l ∈ range 5, ∑ k ∈ range (nq (spc a) l), mw (spc a) l k*∑ m ∈ range (2*l+1), (∫ x, NV a l k m x*u x)*(∫ x, NV a l k m x*u x)+∑ i ∈ range nz, (∫ x, ZV i x*u x)*∫ x, ZV i x*u x := by
    have a := On.one hC hT hO hu.trial; have e := h.1.1; have k := hC.1.2.2.2.1
    --> a : ∑ a ∈ range 19, ∫ (x : Space), UA (spc a) (pt a) x * u x ^ 2 ≤ (1 - eps) * ((∫ (x : Space), gradSq u x) / 2 + kapp * ∫ (x : Space), u x ^ 2) + ∑ a ∈ range 19, ∑ l ∈ range 5, ∑ k ∈ range (nq (spc a) l), mw (spc a) l k * ∑ m ∈ range (2 * l + 1), (∫ (x : Space), NV a l k m x * u x) ^ 2 + ∑ i ∈ range nz, (∫ (x : Space), ZV i x * u x) ^ 2
    --> e : 0 < eps;  k : 0 < kapp
    have b := mul_le_mul_of_nonneg_left (sle (n := 19) fun a _ => hardy hu (pt a)) e.le
    --> b : eps * ∑ i ∈ range 19, ∫ (x : Space), 1 / ‖x - pt i‖ ^ 2 * u x ^ 2 ≤ eps * ∑ i ∈ range 19, 4 * ∫ (x : Space), gradSq u x
    simp only [vv, sum_mul, add_mul, mul_assoc, one_mul, ← sq]; isplit
    --> ⊢ ∑ x ∈ range 19, ((∫ (a : Space), UA (spc x) (pt x) a * u a ^ 2) + vd * ∫ (a : Space), 1 / ‖a - pt x‖ ^ 2 * u a ^ 2) ≤ ((∫ (y : Space), gradSq u y) / 2 + kapp * ∫ (y : Space), u y ^ 2) + ∑ x ∈ range 19, ∑ x_1 ∈ range 5, ∑ x_2 ∈ range (nq (spc x) x_1), mw (spc x) x_1 x_2 * ∑ x_3 ∈ range (2 * x_1 + 1), (∫ (x_4 : Space), NV x x_1 x_2 x_3 x_4 * u x_4) ^ 2 + ∑ x ∈ range nz, (∫ (x_1 : Space), ZV x x_1 * u x_1) ^ 2
    rw [sum_add_distrib, ← mul_sum, vd]; rw [sum_const, card_range, nsmul_eq_mul] at b; push_cast at b
    --> b : … ≤ eps * (19 * (4 * ∫ (x : Space), gradSq u x))
    --> ⊢ (∑ x ∈ range 19, ∫ (a : Space), UA (spc x) (pt x) a * u a ^ 2) + eps / 152 * ∑ i ∈ range 19, ∫ (a : Space), 1 / ‖a - pt i‖ ^ 2 * u a ^ 2 ≤ …
    linarith [show 0 ≤ eps*(kapp*∫ y, u y^2) by positivity]
  have ov i {f} (hf : Rapid f) := (Slice.one i).lifts_overlaps t.rapid (f := f) (g := f) (by fun_prop) (by fun_prop)
  --> ov : ∀ (i : Fin 58) {f : Space → ℝ}, Rapid f → (Slice.one i).Lifts ψ (fun u => (∫ (y : Space), f y * u y) * ∫ (y : Space), f y * u y) ((Slice.one i).rdm ψ f f)
  have L := sum_le_sum (s := univ) fun (i : Fin 58) _ => ((Slice.one i).lifts_mean t.rapid vv_w).le
    (((((lifts_gradSq t i (w := fun _ => 1) (by fun_prop)).div_const 2).add (((Slice.one i).lifts_sq t.rapid).const_mul kapp)).add
      (.sum (range 19) fun a _ => .sum (range 5) fun l _ => .sum (range (nq (spc a) l)) fun k _ => (Slice.Lifts.sum (range (2*l+1)) fun m _ => ov i (NV_rapid a l k m)).const_mul (mw (spc a) l k))).add (.sum (range nz) fun k _ => ov i (ZV_rapid k))) fun x => one _ ((Slice.one i).test t x)
  --> L : ∑ i, ∫ (x : Config 58), vv ((Slice.one i).get x) * ψ x ^ 2 ≤ ∑ i, (((∫ (x : Config 58), 1 * gradSqOf i ψ x) / 2 + kapp * ∫ (x : Config 58), ψ x ^ 2) + ∑ a ∈ range 19, ∑ a_1 ∈ range 5, ∑ a_2 ∈ range (nq (spc a) a_1), mw (spc a) a_1 a_2 * ∑ a_3 ∈ range (2 * a_1 + 1), (Slice.one i).rdm ψ (NV a a_1 a_2 a_3) (NV a a_1 a_2 a_3) + ∑ a ∈ range nz, (Slice.one i).rdm ψ (ZV a) (ZV a))
  have r {f} (hf : Rapid f) : ∑ i, (Slice.one i).rdm ψ f f = S.ρ f f := by
    rw [St.ρ, S.r_eq _ hf hf, S.r_eq _ hf hf, sum_by_spin 29, St.s2]; /-> ⊢ ∑ i with spin 29 i = 0, (Slice.one i).rdm ψ f f + ∑ i with spin 29 i = 1, (Slice.one i).rdm ψ f f = spinRdm₁ 29 S.ψ 0 f f + spinRdm₁ 29 S.ψ 1 f f -/ simp [spinRdm₁, S]
  have sc (t : Finset ℕ) (f : Fin 58 → ℕ → ℝ) := sum_comm (s := univ) (t := t) (f := f)
  --> sc : ∀ (t : Finset ℕ) (f : Fin 58 → ℕ → ℝ), ∑ x, ∑ y ∈ t, f x y = ∑ y ∈ t, ∑ x, f x y
  have ge (i : Fin 58) x : (Slice.one i).get x = x i := rfl
  simp only [sum_add_distrib, sc, ← mul_sum, r (NV_rapid ..), r (ZV_rapid _), n1, one_mul, ge] at L
  --> L : ∑ x, ∫ (x_1 : Config 58), vv (x_1 x) * ψ x_1 ^ 2 ≤ ∑ x, (∫ (x_1 : Config 58), gradSqOf x ψ x_1) / 2 + kapp * ∑ i, 1 + ∑ x ∈ range 19, ∑ x_1 ∈ range 5, ∑ x_2 ∈ range (nq (spc x) x_1), mw (spc x) x_1 x_2 * ∑ x_3 ∈ range (2 * x_1 + 1), S.ρ (NV x x_1 x_2 x_3) (NV x x_1 x_2 x_3) + ∑ x ∈ range nz, S.ρ (ZV x) (ZV x)
  have Z := sle (n := nz) fun i _ => S.ρ_le (ZV_rapid i)
  --> Z : ∑ i ∈ range nz, S.ρ (ZV i) (ZV i) ≤ ∑ i ∈ range nz, 2 * ∫ (x : Space), ZV i x * ZV i x
  rw [← mul_sum, ← On.zl hT] at Z
  --> Z : ∑ i ∈ range nz, S.ρ (ZV i) (ZV i) ≤ 2 * zloss
  have M := sle (n := 19) fun a _ => S.modes (pt a) hM (spc_lt a)
  simp only [← mul_sum, sum_sub_distrib, St.D, ← NV.eq_1, ← gM.eq_1, show S.ψ = ψ from rfl] at M
  --> M : 2 * (∑ x ∈ range 19, ∑ x_1 ∈ range 5, ∑ x_2 ∈ range (nq (spc x) x_1), mw (spc x) x_1 x_2 * ∑ x_3 ∈ range (2 * x_1 + 1), S.ρ (NV x x_1 x_2 x_3) (NV x x_1 x_2 x_3) - ∑ x ∈ range 19, ∑ x_1 ∈ range 5, mloss (spc x) x_1) ≤ ∑ x ∈ range 19, ∑ x_1 ∈ range (nM (spc x)), ∑ x_2 ∈ range (2 * mL (spc x) x_1 + 1), ∫ (x_3 : Config 58), (∑ x_4, gM x x_1 x_2 (x_3 x_4) - mc (spc x) x_1) ^ 2 * ψ x_3 ^ 2
  have P : ∫ x, (econ*ψ x^2+(∑ a ∈ range 19, ∑ n ∈ range (nM (spc a)), ∑ M ∈ range (2*mL (spc a) n+1), (∑ i, gM a n M (x i)-mc (spc a) n)^2*ψ x^2)/2) ≤ ∫ x, ((molecule 58 29 nuclei).potential x*ψ x^2+∑ i, vv (x i)*ψ x^2) := by
    refine integral_mono_ae (by fun_prop) (by fun_prop) ?_
    --> ⊢ (fun x => …) ≤ᵐ[volume] fun x => …
    filter_upwards [ae_distinct, ae_all_iff.2 fun i : Fin 58 => ae_all_iff.2 fun a => ae_particle (volume.ae_ne (pt a)) i] with x d o
    --> x : Fin 58 → Space;  d : ∀ (i j : Fin 58), i ≠ j → x i ≠ x j
    --> o : ∀ (i : Fin 58) (i_1 : ℕ), x i ≠ pt i_1
    --> ⊢ econ * ψ x ^ 2 + (∑ a ∈ range 19, ∑ n ∈ range (nM (spc a)), ∑ M ∈ range (2 * mL (spc a) n + 1), (∑ i, gM a n M (x i) - mc (spc a) n) ^ 2 * ψ x ^ 2) / 2 ≤ (molecule 58 29 nuclei).potential x * ψ x ^ 2 + ∑ i, vv (x i) * ψ x ^ 2
    simp only [← sum_mul, molecule]; /-> ⊢ econ * ψ x ^ 2 + (∑ i ∈ range 19, ∑ i_1 ∈ range (nM (spc i)), ∑ i_2 ∈ range (2 * mL (spc i) i_1 + 1), (∑ i_3, gM i i_1 i_2 (x i_3) - mc (spc i) i_1) ^ 2) * ψ x ^ 2 / 2 ≤ (coulomb nuclei x + nuclearRepulsion nuclei) * ψ x ^ 2 + (∑ i, vv (x i)) * ψ x ^ 2 -/ linarith [mul_le_mul_of_nonneg_right (point hM hK h x d o) (sq_nonneg (ψ x))]
  isplit at P; rw [n1] at P
  --> P : econ * 1 + (∑ x ∈ range 19, ∑ x_1 ∈ range (nM (spc x)), ∑ i ∈ range (2 * mL (spc x) x_1 + 1), ∫ (a : Fin 58 → Space), (∑ i_1, gM x x_1 i (a i_1) - mc (spc x) x_1) ^ 2 * ψ a ^ 2) / 2 ≤ (∫ (a : Fin 58 → Space), (molecule 58 29 nuclei).potential a * ψ a ^ 2) + ∑ i, ∫ (a : Fin 58 → Space), vv (a i) * ψ a ^ 2
  rw [energy_eq W t.trial, elow]; simp only [show ∀ i, (molecule 58 29 nuclei).mass i = 1 from fun _ => rfl, mul_one]
  --> ⊢ econ - 58 * kapp - 2 * zloss - ∑ a ∈ range 19, ∑ l ∈ range 5, mloss (spc a) l ≤ ∑ x, (∫ (x_1 : Config 58), gradSqOf x ψ x_1) / 2 + ∫ (x : Fin 58 → Space), (molecule 58 29 nuclei).potential x * ψ x ^ 2
  rw [show ∑ i : Fin 58, (1:ℝ) = 58 by simp] at L; /-> L : … ≤ … + kapp * 58 + … + ∑ x ∈ range nz, S.ρ (ZV x) (ZV x) -/ linarith
end Lo
end

-- Module Upper
def Upper.Facts : Prop :=
  (∀ «i» : ℕ, «i» < (29 : ℕ) → ((0 : ℝ) < (Numerics.«hW» «i» «i»))) ∧
  True
section
open QM Finset Real Numerics
namespace Up
lemma hA_pos (i) : 0 < hA i := lt_max_of_lt_right (by norm_num)
lemma hp (i j) : 0 < hA i+hA j := add_pos (hA_pos i) (hA_pos j)
noncomputable def R (i : ℕ) : Space := !₂[hR i 0, hR i 1, hR i 2]
noncomputable def b (i : ℕ) := gto (hA i) (R i) 0
noncomputable def P (i j : ℕ) := productCentre (hA i) (R i) (hA j) (R j)
@[fun_prop] lemma tb (i) : Trial (b i) := by have := hA_pos i; unfold b; /-> this : 0 < hA i  ⊢ Trial (gto (hA i) (R i) 0) -/ fun_prop (disch := assumption)
lemma S_eq (i j) : ∫ y, b i y*b j y = hS i j := by
  unfold b; rw [gto_overlap (hp i j), Fin.prod_univ_three]; /-> ⊢ qm_overlap (hA i) ((R i).ofLp 0) (0 0) (hA j) ((R j).ofLp 0) (0 0) * qm_overlap (hA i) ((R i).ofLp 1) (0 1) (hA j) ((R j).ofLp 1) (0 1) * qm_overlap (hA i) ((R i).ofLp 2) (0 2) (hA j) ((R j).ofLp 2) (0 2) = hS i j -/ rfl
lemma hs (i j F) : hermiteSum (hA i) (R i) 0 (hA j) (R j) 0 F = hS i j / √(π/(hA i+hA j))^3 * F ![0,0,0] := by
  have := hp i j
  --> this : 0 < hA i + hA j
  simp [hermiteSum, hS, hO, qm_overlap, R]; field_simp
lemma cu {p : ℝ} (h : 0 < p) : √(π/p)^3 = π/p*(√π/√p) := by
  rw [pow_succ, sq_sqrt (by positivity), sqrt_div pi_pos.le]
lemma sf {p : ℝ} (h : 0 < p) (x : Space) : hermiteCoulomb 0 p ![0,0,0] x = √π/(2*√p)*softCoulomb (1/√(1/p)) ‖x‖ := by
  rw [hermiteCoulomb_zero, softCoulomb_eq_boys, nsq]; simp [sq_sqrt h.le]; /-> ⊢ boys 0 (p * (x.ofLp 0 ^ 2 + x.ofLp 1 ^ 2 + x.ofLp 2 ^ 2)) = √π / (2 * √p) * (2 * √p / √π * boys 0 (p * (x.ofLp 0 ^ 2 + x.ofLp 1 ^ 2 + x.ofLp 2 ^ 2))) -/ field_simp
lemma V_eq (i j a) : ∫ x, 1/‖x-pt a‖*(b i x*b j x) = hS i j*soft (hq i j) (sq3 (hP i j 0-nX a 0) (hP i j 1-nX a 1) (hP i j 2-nX a 2)) := by
  have e : sq3 (hP i j 0-nX a 0) (hP i j 1-nX a 1) (hP i j 2-nX a 2) = ‖P i j-pt a‖^2 := by rw [nsq]; simp only [sq]; /-> ⊢ … = (P i j - pt a).ofLp 0 * (P i j - pt a).ofLp 0 + (P i j - pt a).ofLp 1 * (P i j - pt a).ofLp 1 + (P i j - pt a).ofLp 2 * (P i j - pt a).ofLp 2 -/ rfl
  have := hp i j
  --> this : 0 < hA i + hA j
  unfold b; rw [e, soft_eq _ (norm_nonneg _), gto_coulomb this, hs, sf this, cu this, hq, P]; /-> ⊢ 2 * π / (hA i + hA j) * (hS i j / (π / (hA i + hA j) * (√π / √(hA i + hA j))) * (√π / (2 * √(hA i + hA j)) * softCoulomb (1 / √(1 / (hA i + hA j))) ‖productCentre (hA i) (R i) (hA j) (R j) - pt a‖)) = hS i j * softCoulomb (1 / √(1 / (hA i + hA j))) ‖productCentre (hA i) (R i) (hA j) (R j) - pt a‖ -/ field_simp
lemma H_eq (i j) : form₁ (fun y => -(nuclei.map fun n => n.1/‖y-n.2‖).sum) (b i) (b j) = hH i j := by
  have e : (fun y : Space => -(nuclei.map fun n => n.1/‖y-n.2‖).sum) = fun y => -∑ a ∈ range 19, nZ a*(1/‖y-pt a‖) := by
    simp only [nuc_eq, sum_nucleiOf, mul_one_div, pt]
  rw [e, form₁_eq (by fun_prop) (tb i) (tb j)]
  --> ⊢ ∑ k, (∫ (x : Space), pd (unit k) (b i) x * pd (unit k) (b j) x) / 2 + ∫ (x : Space), (-∑ a ∈ range 19, nZ a * (1 / ‖x - pt a‖)) * (b i x * b j x) = hH i j
  simp only [neg_mul, sum_mul, mul_assoc]; isplit; simp only [V_eq]
  --> ⊢ … + -∑ x ∈ range 19, nZ x * (hS i j * soft (hq i j) (sq3 (hP i j 0 - nX x 0) (hP i j 1 - nX x 1) (hP i j 2 - nX x 2))) = hH i j
  rw [hH, sub_eq_add_neg]; congr 1
  --> ⊢ … = (hO2 i j 0 * hO i j 1 * hO i j 2 + hO i j 0 * hO2 i j 1 * hO i j 2 + hO i j 0 * hO i j 1 * hO2 i j 2) / 2
  simp only [b, gto_slopes (hp i j)]; simp [Fin.sum_univ_three, Fin.prod_univ_three, hO, hO2, R]; ring
noncomputable def g (p q r s : ℕ) := hS p q*hS r s*softCoulomb (1/√(hq p q+hq r s)) ‖P p q-P r s‖
lemma g_eq (p q r s) : ∫ x, ∫ y, (b p*b q) x*(b r*b s) y/‖x-y‖ = g p q r s := by
  have h := hp p q; have k := hp r s
  --> h : 0 < hA p + hA q;  k : 0 < hA r + hA s
  simp only [Pi.mul_apply, b]; rw [gto_repulsion h k, hs, hs, show (![0,0,0]+![0,0,0] : Fin 3 → ℕ) = ![0,0,0] by decide, sf (by positivity), cu h, cu k, g, hq, hq, P, P]
  generalize hA p+hA q = u at *; generalize hA r+hA s = v at *
  --> u : ℝ;  h : 0 < u;  v : ℝ;  k : 0 < v  ⊢ (long)
  rw [show 1/(u*v/(u+v)) = 1/u+1/v by field_simp; ring, sqrt_div pi_pos.le, sqrt_div (mul_pos h k).le, sqrt_mul h.le]
  simp; /-> ⊢ 2 * π ^ 2 * (√π / √(u + v)) / (u * v) * (hS p q / (π / u * (√π / √u)) * (hS r s / (π / v * (√π / √v)) * (√π / (2 * (√u * √v / √(u + v))) * softCoulomb (√(u⁻¹ + v⁻¹))⁻¹ ‖productCentre (hA p) (R p) (hA q) (R q) - productCentre (hA r) (R r) (hA s) (R s)‖))) = hS p q * hS r s * softCoulomb (√(u⁻¹ + v⁻¹))⁻¹ ‖productCentre (hA p) (R p) (hA q) (R q) - productCentre (hA r) (R r) (hA s) (R s)‖ -/ field_simp
lemma g1 (p q r s) : g p q r s = g q p r s := by rw [← g_eq, ← g_eq, mul_comm]
lemma g2 (p q r s) : g p q r s = g r s p q := by rw [g, g, add_comm, norm_sub_rev]; /-> ⊢ hS p q * hS r s * softCoulomb (1 / √(hq r s + hq p q)) ‖P r s - P p q‖ = hS r s * hS p q * softCoulomb (1 / √(hq r s + hq p q)) ‖P r s - P p q‖ -/ ring
lemma g3 (p q r s) : g p q r s = g p q s r := by rw [g2, g1, g2]
lemma Ds (p q) : hD p q = hD q p := by simp only [hD, mul_comm]
noncomputable def T (p q r s : ℕ) := (4*hD p q*hD r s-hD p s*hD q r-hD p r*hD q s)*g p q r s
lemma T_le (p q r s) : T p q r s ≤ hT p q r s := by
  have e : sq3 (hP p q 0-hP r s 0) (hP p q 1-hP r s 1) (hP p q 2-hP r s 2) = ‖P p q-P r s‖^2 := by rw [nsq]; simp only [sq]; /-> ⊢ … = (P p q - P r s).ofLp 0 * (P p q - P r s).ofLp 0 + (P p q - P r s).ofLp 1 * (P p q - P r s).ofLp 1 + (P p q - P r s).ofLp 2 * (P p q - P r s).ofLp 2 -/ rfl
  simp only [hT]; rw [e, soft_eq _ (norm_nonneg _), T, g, ← mul_assoc]; split_ifs
  --> h✝ : |(4 * hD p q * hD r s - hD p s * hD q r - hD p r * hD q s) * (hS p q * hS r s)| * hmu p q < hthr
  --> ⊢ (4 * hD p q * hD r s - hD p s * hD q r - hD p r * hD q s) * (hS p q * hS r s) * softCoulomb (1 / √(hq p q + hq r s)) ‖P p q - P r s‖ ≤ |(4 * hD p q * hD r s - hD p s * hD q r - hD p r * hD q s) * (hS p q * hS r s)| * hmu p q
  · refine (le_abs_self _).trans ?_
    --> ⊢ |(4 * hD p q * hD r s - hD p s * hD q r - hD p r * hD q s) * (hS p q * hS r s) * softCoulomb (1 / √(hq p q + hq r s)) ‖P p q - P r s‖| ≤ |(4 * hD p q * hD r s - hD p s * hD q r - hD p r * hD q s) * (hS p q * hS r s)| * hmu p q
    rw [abs_mul]; gcongr
    --> ⊢ |softCoulomb (1 / √(hq p q + hq r s)) ‖P p q - P r s‖| ≤ hmu p q
    refine (abs_softCoulomb_le (by positivity) _).trans ?_
    --> ⊢ 2 * (1 / √(hq p q + hq r s)) / √π ≤ hmu p q
    have := hp p q; have := hp r s
    --> this✝ : 0 < hA p + hA q;  this : 0 < hA r + hA s
    unfold hmu hq; gcongr 2*(1/√?_)/_; /-> ⊢ 1 / (hA p + hA q) ≤ 1 / (hA p + hA q) + 1 / (hA r + hA s) -/ exact le_add_of_nonneg_right (by positivity)
  --> h✝ : ¬|(4 * hD p q * hD r s - hD p s * hD q r - hD p r * hD q s) * (hS p q * hS r s)| * hmu p q < hthr
  --> ⊢ (4 * hD p q * hD r s - hD p s * hD q r - hD p r * hD q s) * (hS p q * hS r s) * softCoulomb (1 / √(hq p q + hq r s)) ‖P p q - P r s‖ ≤ (4 * hD p q * hD r s - hD p s * hD q r - hD p r * hD q s) * (hS p q * hS r s) * softCoulomb (1 / √(hq p q + hq r s)) ‖P p q - P r s‖
  · rfl
lemma tri (n) (f : ℕ → ℕ → ℝ) (h : ∀ i j, f i j = f j i) : ∑ i ∈ range n, ∑ j ∈ range n, f i j = ∑ i ∈ range n, ∑ j ∈ range (i+1), hm i j*f i j := by
  induction n with
  | zero => simp
  | succ n ih =>
    rw [sum_range_succ, sum_range_succ (fun i => ∑ j ∈ range (i+1), _), ← ih]
    have : ∑ j ∈ range n, hm n j*f n j = 2*∑ j ∈ range n, f n j := by rw [mul_sum]; exact scg fun j hj => by simp [hm, hj.ne']
    simp only [sum_range_succ, sum_add_distrib, this, h _ n]; simp [hm]; ring
lemma two (n) : ∑ p ∈ range n, ∑ q ∈ range n, ∑ r ∈ range n, ∑ s ∈ range n, ((hD p q+hD p q)*(hD r s+hD r s)-hD p s*hD q r-hD p s*hD q r)*g p q r s ≤
    ∑ p ∈ range n, ∑ r ∈ range (p+1), hm p r*∑ q ∈ range (p+1), hm p q*∑ s ∈ range (r+1), hm r s*hT p q r s := by
  have m0 (p q) : 0 ≤ hm p q := by unfold hm; /-> ⊢ 0 ≤ ↑(if p = q then 1 else 2) -/ positivity
  calc _ = ∑ p ∈ range n, ∑ q ∈ range n, ∑ r ∈ range n, ∑ s ∈ range n, T p q r s := by
        refine scg fun p _ => scg fun q _ => ?_
        --> p : ℕ;  x✝¹ : p < n;  q : ℕ;  x✝ : q < n
        --> ⊢ ∑ r ∈ range n, ∑ s ∈ range n, ((hD p q + hD p q) * (hD r s + hD r s) - hD p s * hD q r - hD p s * hD q r) * g p q r s = ∑ r ∈ range n, ∑ s ∈ range n, T p q r s
        simp only [T, sub_mul, sum_sub_distrib]; congr 1
        --> ⊢ ∑ x ∈ range n, ∑ x_1 ∈ range n, (hD p q + hD p q) * (hD x x_1 + hD x x_1) * g p q x x_1 - ∑ x ∈ range n, ∑ x_1 ∈ range n, hD p x_1 * hD q x * g p q x x_1 = ∑ x ∈ range n, ∑ x_1 ∈ range n, 4 * hD p q * hD x x_1 * g p q x x_1 - ∑ x ∈ range n, ∑ x_1 ∈ range n, hD p x_1 * hD q x * g p q x x_1
        · congr 1; /-> ⊢ ∑ x ∈ range n, ∑ x_1 ∈ range n, (hD p q + hD p q) * (hD x x_1 + hD x x_1) * g p q x x_1 = ∑ x ∈ range n, ∑ x_1 ∈ range n, 4 * hD p q * hD x x_1 * g p q x x_1 -/ exact scg fun _ _ => scg fun _ _ => by ring
        --> ⊢ ∑ x ∈ range n, ∑ x_1 ∈ range n, hD p x_1 * hD q x * g p q x x_1 = ∑ x ∈ range n, ∑ x_1 ∈ range n, hD p x * hD q x_1 * g p q x x_1
        · rw [sum_comm]; /-> ⊢ ∑ y ∈ range n, ∑ x ∈ range n, hD p y * hD q x * g p q x y = … -/ exact scg fun _ _ => scg fun _ _ => by rw [g3]
    _ = ∑ p ∈ range n, ∑ r ∈ range n, ∑ q ∈ range (p+1), hm p q*∑ s ∈ range (r+1), hm r s*T p q r s := by
        rw [tri _ _ fun p q => scg fun r _ => scg fun s _ => by rw [T, T, g1, Ds p q]; /-> p q r : ℕ;  x✝¹ : r < n;  s : ℕ;  x✝ : s < n  ⊢ (4 * hD q p * hD r s - hD p s * hD q r - hD p r * hD q s) * g q p r s = (4 * hD q p * hD r s - hD q s * hD p r - hD q r * hD p s) * g q p r s -/ ring]
        --> ⊢ ∑ i ∈ range n, ∑ j ∈ range (i + 1), hm i j * ∑ i_1 ∈ range n, ∑ i_2 ∈ range n, T i j i_1 i_2 = …
        refine scg fun p _ => ?_
        --> p : ℕ;  x✝ : p < n  ⊢ ∑ j ∈ range (p + 1), hm p j * ∑ i ∈ range n, ∑ i_1 ∈ range n, T p j i i_1 = …
        rw [sum_comm]; refine scg fun q _ => ?_
        --> q : ℕ;  x✝ : q < p + 1
        --> ⊢ hm p q * ∑ i ∈ range n, ∑ i_1 ∈ range n, T p q i i_1 = ∑ x ∈ range n, hm p q * ∑ s ∈ range (x + 1), hm x s * T p q x s
        rw [tri _ _ fun r s => by rw [T, T, g3, Ds r s]; ring, mul_sum]
    _ ≤ _ := by
        rw [tri]
        --> ⊢ ∑ i ∈ range n, ∑ j ∈ range (i + 1), hm i j * ∑ q ∈ range (i + 1), hm i q * ∑ s ∈ range (j + 1), hm j s * T i q j s ≤ …
        · gcongr <;> first | apply m0 | apply T_le
        --> ⊢ ∀ (i j : ℕ), ∑ q ∈ range (i + 1), hm i q * ∑ s ∈ range (j + 1), hm j s * T i q j s = ∑ q ∈ range (j + 1), hm j q * ∑ s ∈ range (i + 1), hm i s * T j q i s
        · intro p r; simp only [mul_sum]; rw [sum_comm]; refine scg fun s _ => scg fun q _ => ?_
          --> p r s : ℕ;  x✝¹ : s < r + 1;  q : ℕ;  x✝ : q < p + 1
          --> ⊢ hm p q * (hm r s * T p q r s) = hm r s * (hm p q * T r s p q)
          rw [T, T, g2, Ds p s, Ds q r, Ds p r, Ds q s]; /-> ⊢ hm p q * (hm r s * ((4 * hD p q * hD r s - hD s p * hD r q - hD r p * hD s q) * g r s p q)) = hm r s * (hm p q * ((4 * hD r s * hD p q - hD r q * hD s p - hD r p * hD s q) * g r s p q)) -/ ring
theorem upper (h : Upper.Facts) : quantity ≤ ehf := by
  have o : Orbitals 29 (combine hn b hU) := orbitals_of_gramSchmidt (fun p _ => tb p) hS hC hW (fun p _ q _ => S_eq p q) (fun j _ i _ => by rw [hW]) (fun i p => by rw [hU]) (by first | exact h | exact h.1)
  obtain ⟨t, pa, n⟩ := occupy_spec (N := 58) o o rfl
  --> t : Trial (occupy 58 29 (combine hn b hU) (combine hn b hU))
  --> pa : Pauli 29 (occupy 58 29 (combine hn b hU) (combine hn b hU))
  --> n : ∫ (x : Config 58), occupy 58 29 (combine hn b hU) (combine hn b hU) x ^ 2 = 1
  refine (regular_molecule 58 29 nuclei).groundEnergy_le ((smoothable_pauli 29).admits t pa) (by rw [n]; norm_num) ?_
  --> ⊢ (molecule 58 29 nuclei).energy (occupy 58 29 (combine hn b hU) (combine hn b hU)) ≤ ehf * ∫ (x : Config 58), occupy 58 29 (combine hn b hU) (combine hn b hU) x ^ 2
  rw [n, mul_one, ← form_self, (elements_molecule 58 29 nuclei).density (P := hD) (Q := hD) (fun p _ => tb p) o o rfl (fun _ _ => rfl) (fun _ _ => rfl)]
  --> ⊢ nuclearRepulsion nuclei + ∑ p ∈ range hn, ∑ q ∈ range hn, (hD p q + hD p q) * form₁ (fun y => -(List.map (fun n => n.1 / ‖y - n.2‖) nuclei).sum) (b p) (b q) + (∑ p ∈ range hn, ∑ q ∈ range hn, ∑ r ∈ range hn, ∑ s ∈ range hn, ((hD p q + hD p q) * (hD r s + hD r s) - hD p s * hD q r - hD p s * hD q r) * ∫ (y : Space) (z : Space), (b p * b q) y * (b r * b s) z / ‖y - z‖) / 2 ≤ ehf
  simp only [H_eq, g_eq, enuc_eq, ehf]; linarith [two hn]
end Up
end

-- Module Main
def Main.Facts : Prop :=
  ((-(561.7919 : ℝ)) ≤ (Numerics.«elow»)) ∧
  ((Numerics.«ehf») < (-(537.6766 : ℝ))) ∧
  True
theorem Facts.Chan (h : _root_.Facts) : Chan.Facts :=
  ⟨h.1, h.2.1, h.2.2.1, h.2.2.2.1, h.2.2.2.2.1, h.2.2.2.2.2.1, h.2.2.2.2.2.2.1, trivial⟩
theorem Facts.Md (h : _root_.Facts) : Md.Facts :=
  ⟨h.2.2.2.2.2.2.2.1, h.2.2.2.2.2.2.2.2.1, h.2.2.2.2.2.2.2.2.2.1, h.2.2.2.2.2.2.2.2.2.2.1, trivial⟩
theorem Facts.Mat (h : _root_.Facts) : Mat.Facts :=
  ⟨h.2.2.2.2.2.2.2.2.2.2.2.1, trivial⟩
theorem Facts.One (h : _root_.Facts) : One.Facts := …  -- left out, as it's much like another proof
theorem Facts.Ker (h : _root_.Facts) : Ker.Facts := …  -- left out, as it's much like another proof
theorem Facts.Low (h : _root_.Facts) : Low.Facts :=
  ⟨h.2.2.2.2.2.2.2.2.2.2.2.2.2.2.2.2.2.2.2.2.2.2.2.2.2.2.2.1, h.2.2.2.2.2.2.2.2.2.2.2.2.2.2.2.2.2.2.2.2.2.2.2.2.2.2.2.2.1, trivial⟩
theorem Facts.Upper (h : _root_.Facts) : Upper.Facts :=
  ⟨h.2.2.2.2.2.2.2.2.2.2.2.2.2.2.2.2.2.2.2.2.2.2.2.2.2.2.2.2.2.1, trivial⟩
theorem Facts.Main (h : _root_.Facts) : Main.Facts := …  -- left out, as it's much like another proof
section
theorem main : Facts → Claim (-561.7919) ∧ ¬Claim (-537.6766) := fun h => by
  --> ⊢ Claim (-561.7919) ∧ ¬Claim (-537.6766)
  have a := Lo.lower h.Md h.Ker h.Low h.Chan h.Mat h.One
  --> a : Numerics.elow ≤ quantity
  have b := Up.upper h.Upper
  --> b : quantity ≤ Numerics.ehf
  have c := h.Main.1
  --> c : -561.7919 ≤ Numerics.elow
  have d := h.Main.2.1
  --> d : Numerics.ehf < -537.6766
  unfold Claim; constructor
  --> ⊢ -561.7919 ≤ quantity
  · linarith
  --> ⊢ ¬-537.6766 ≤ quantity
  · intro e; /-> e : -537.6766 ≤ quantity  ⊢ False -/ linarith
end
```
